# Energy of the cluster LiSiNH₃⁻: bounds proved in Lean

## Problem

I want rigorous lower and upper bounds on the ground-state energy of the cluster LiSiNH₃⁻, in hartree. It has 28 electrons, whose total spin is free. The Hamiltonian is the nonrelativistic Coulomb one, with fixed point nuclei, and the energy includes their repulsion. The Lean file below gives their positions in bohr.

## Result

The exact value is between -367.7958 and -352.5257. The bounds differ by 4.2% of the size of the lower one.

## The claim in Lean 4

```lean
import Mathlib

open MeasureTheory

abbrev Space := EuclideanSpace ℝ (Fin 3)

/-- `N` quantum particles: their masses, their potential energy, and a condition on their wave function. -/
structure Particles (N : ℕ) where
  mass : Fin N → ℝ
  potential : (Fin N → Space) → ℝ
  Allowed : ((Fin N → Space) → ℝ) → Prop

def Particles.IsState {N : ℕ} (S : Particles N) (ψ : (Fin N → Space) → ℝ) : Prop :=
  ContDiff ℝ (⊤ : ℕ∞) ψ ∧ HasCompactSupport ψ ∧ S.Allowed ψ ∧ ∫ x, ψ x ^ 2 = 1

noncomputable def kinetic {N : ℕ} (mass : Fin N → ℝ) (ψ : (Fin N → Space) → ℝ)
    (x : Fin N → Space) : ℝ :=
  ∑ i, ∑ k, fderiv ℝ ψ x (Pi.single i (EuclideanSpace.single k 1)) ^ 2 / (2 * mass i)

noncomputable def Particles.energy {N : ℕ} (S : Particles N) (ψ : (Fin N → Space) → ℝ) : ℝ :=
  ∫ x, (kinetic S.mass ψ x + S.potential x * ψ x ^ 2)

noncomputable def Particles.groundEnergy {N : ℕ} (S : Particles N) : ℝ :=
  sInf (S.energy '' {ψ | S.IsState ψ})

/-- The Pauli principle for electrons, of which the first `up` have spin up and the rest spin down. -/
def Pauli {N : ℕ} (up : ℕ) (ψ : (Fin N → Space) → ℝ) : Prop :=
  ∀ i j : Fin N, i ≠ j → (i.val < up ↔ j.val < up) → ∀ x, ψ (x ∘ Equiv.swap i j) = -ψ x

/-- The Coulomb energy of electrons at `x`, among nuclei given as (charge, position). -/
noncomputable def coulomb {N : ℕ} (nuclei : List (ℝ × Space)) (x : Fin N → Space) : ℝ :=
  ∑ i, ((∑ j ∈ Finset.Iio i, 1 / ‖x i - x j‖) - (nuclei.map fun n => n.1 / ‖x i - n.2‖).sum)

/-- The Coulomb repulsion of the nuclei, with each pair counted once. -/
noncomputable def nuclearRepulsion : List (ℝ × Space) → ℝ
  | [] => 0
  | n :: rest => (rest.map fun m => n.1 * m.1 / ‖n.2 - m.2‖).sum + nuclearRepulsion rest

/-- `N` electrons, `up` of them with spin up, among fixed nuclei. -/
noncomputable def molecule (N up : ℕ) (nuclei : List (ℝ × Space)) : Particles N where
  mass _ := 1
  potential x := coulomb nuclei x + nuclearRepulsion nuclei
  Allowed := Pauli up

/-- The same particles, with a further condition on their wave function. -/
def Particles.restrict {N : ℕ} (S : Particles N) (P : ((Fin N → Space) → ℝ) → Prop) : Particles N :=
  { S with Allowed := fun ψ => S.Allowed ψ ∧ P ψ }

/-- The same particles, with `V` added to their potential energy. -/
def Particles.perturb {N : ℕ} (S : Particles N) (V : (Fin N → Space) → ℝ) : Particles N :=
  { S with potential := fun x => S.potential x + V x }

/-- The energy levels, by the min-max principle. They are counted from 0, with multiplicity. -/
noncomputable def Particles.level {N : ℕ} (S : Particles N) (k : ℕ) : ℝ :=
  sInf {E | ∃ ψ : Fin (k + 1) → (Fin N → Space) → ℝ, ∀ c : Fin (k + 1) → ℝ, ∑ a, c a ^ 2 = 1 →
    S.IsState (∑ a, c a • ψ a) ∧ S.energy (∑ a, c a • ψ a) ≤ E}

noncomputable def mean {N : ℕ} (f ψ : (Fin N → Space) → ℝ) : ℝ :=
  ∫ x, f x * ψ x ^ 2

/-- The value of `A` in the ground state, or its least value if there are several: the lower limit of
`A ψ` as the energy of `ψ` tends to the lowest. -/
noncomputable def Particles.groundValue {N : ℕ} (S : Particles N) (A : ((Fin N → Space) → ℝ) → ℝ) : ℝ :=
  sSup {a | ∃ ε > 0, ∀ ψ, S.IsState ψ → S.energy ψ ≤ S.groundEnergy + ε → a ≤ A ψ}

noncomputable def nuclei : List (ℝ × Space) :=
  [(3, !₂[0.063, 0.604, -5.491]), (7, !₂[-0.088, 1.358, 2.47]), (14, !₂[-0.016, -1.121, 0.586]),
   (1, !₂[0.306, 3.141, 1.833]), (1, !₂[0.81, 0.063, -2.306]), (1, !₂[-0.466, 1.164, -8.556])]

noncomputable def quantity : ℝ :=
  (molecule 28 14 nuclei).groundEnergy

def Claim (bound : ℝ) : Prop :=
  bound ≤ quantity
```

## Numerical facts

These assertions were checked in ball arithmetic. The proof assumes them, as the proposition `Facts` about exact real numbers, with their definitions in the namespace `Numerics`. A body of `...` stands for an array in the certificate.

```python
bits = 128
def ne_d() -> Nat: ...
ne = ne_d()
def np_d() -> Nat: ...
np = np_d()
def no_d() -> Nat: ...
no = no_d()
def n0_d() -> Nat: ...
n0 = n0_d()
def ns_d() -> Nat: ...
ns = ns_d()
def nv_d() -> Nat: ...
nv = nv_d()
def nc_d() -> Nat: ...
nc = nc_d()
def nN_d() -> Nat: ...
nN = nN_d()
def nP_d() -> Nat: ...
nP = nP_d()
def ng_d() -> Nat: ...
ng = ng_d()
def nI_d() -> Nat: ...
nI = nI_d()
def nn_d() -> Nat: ...
nn = nn_d()
def nq_d() -> Nat: ...
nq = nq_d()
def npol_d() -> Nat: ...
npol = npol_d()
def sa(i0: Nat) -> Real: ...
def sw(i0: Nat) -> Real: ...
def ea(i0: Nat) -> Real: ...
def pa(i0: Nat) -> Real: ...
def pc(i0: Nat, i1: Nat) -> Real: ...
def fd(i0: Nat, i1: Nat) -> Real: ...
def c0(i0: Nat, i1: Nat, i2: Nat) -> Real: ...
def yc(i0: Nat, i1: Nat) -> Real: ...
def yn(i0: Nat) -> Nat: ...
def yd(i0: Nat) -> Nat: ...
def ye(i0: Nat, i1: Nat, i2: Nat) -> Nat: ...
def R(B: Nat, k: Nat) -> Real:
    return (-0.016 if k == 0 else -1.121 if k == 1 else 0.586) if B == 0 else (-0.088 if k == 0 else 1.358 if k == 1 else 2.47) if B == 1 else (0.063 if k == 0 else 0.604 if k == 1 else -5.491) if B == 2 else (0.306 if k == 0 else 3.141 if k == 1 else 1.833) if B == 3 else (0.81 if k == 0 else 0.063 if k == 1 else -2.306) if B == 4 else (-0.466 if k == 0 else 1.164 if k == 1 else -8.556) if B == 5 else real(0)
def ZZ(B: Nat) -> Real:
    return real(14) if B == 0 else real(7) if B == 1 else real(3) if B == 2 else real(1)
def ms(a: Real) -> Real:
    return pi / a * sqrt(pi / a)
def ov(a: Real, b: Real, d: Real) -> Real:
    return exp(-(a * b / (a + b)) * d) * ms(a + b)
@table(14)
def tc(p: Nat) -> Real:
    return real(8568) if p == 0 else -real(92820) if p == 1 else real(477360) if p == 2 else -real(1531530) if p == 3 else real(3403400) if p == 4 else -real(5513508) if p == 5 else real(6683040) if p == 6 else -real(6126120) if p == 7 else real(4241160) if p == 8 else -real(2187900) if p == 9 else real(816816) if p == 10 else -real(208845) if p == 11 else real(32760) if p == 12 else -real(2380) if p == 13 else real(0)
def th(x: Real) -> Real:
    return sum(tc(p) * x ** (p + 5) for p in range(14))
def mm(n: Nat, c: Real, s: Real) -> Real:
    return 1 if n == 0 else c if n == 1 else c * mm(n - 1, c, s) + real(n - 1) * s * mm(n - 2, c, s)
@table(16)
def m1(n: Nat) -> Real:
    return mm(n, 0, 1)
def mom(a: Real, d: Nat) -> Real:
    return ms(a) * sqrt(1 / (2 * a)) ** d
assert all(0 < sa(j) for j in range(20))
assert all(0 < ea(e) for e in range(ne)) and ea(ne) == 0
assert all(0 < pa(p) for p in range(np))
assert 14 <= n0 and n0 <= ns and no + nc + nN <= np
assert all(ye(p, t, 0) + ye(p, t, 1) + ye(p, t, 2) == yd(p) for p in range(npol) for t in range(yn(p)))
assert 0 < npol and yn(0) == 1 and yd(0) == 0 and yc(0, 0) == 1
def ang(p: Nat, q: Nat, r: Nat, s: Nat) -> Real:
    return sum((yc(p, a) * sum((yc(q, b) * sum((yc(r, c) * sum((yc(s, d) * (m1(ye(p, a, 0) + ye(q, b, 0) + ye(r, c, 0) + ye(s, d, 0)) * m1(ye(p, a, 1) + ye(q, b, 1) + ye(r, c, 1) + ye(s, d, 1)) * m1(ye(p, a, 2) + ye(q, b, 2) + ye(r, c, 2) + ye(s, d, 2)))) for d in range(yn(s)))) for c in range(yn(r)))) for b in range(yn(q)))) for a in range(yn(p)))
def pd2(p: Nat, q: Nat) -> Real:
    return (pc(p, 0) - pc(q, 0)) ** 2 + (pc(p, 1) - pc(q, 1)) ** 2 + (pc(p, 2) - pc(q, 2)) ** 2
def PS(p: Nat, q: Nat) -> Real:
    return ov(pa(p), pa(q), pd2(p, q))
def ni_0_d() -> Nat: ...
ni_0 = ni_0_d()
def nk_0_d() -> Nat: ...
nk_0 = nk_0_d()
def nO_0_d() -> Nat: ...
nO_0 = nO_0_d()
def nb_0_d() -> Nat: ...
nb_0 = nb_0_d()
def nr_0_d() -> Nat: ...
nr_0 = nr_0_d()
def of_0_d() -> Nat: ...
of_0 = of_0_d()
def nl_0_d() -> Nat: ...
nl_0 = nl_0_d()
def cw_0(i0: Nat) -> Real: ...
def cb_0(i0: Nat) -> Real: ...
def ncf_0(i0: Nat, i1: Nat, i2: Nat) -> Real: ...
def nx_0(i0: Nat, i1: Nat, i2: Nat) -> Real: ...
def rc_0(i0: Nat, i1: Nat) -> Real: ...
def dl_0(i0: Nat) -> Real: ...
def lam_0(i0: Nat) -> Real: ...
def be_0(i0: Nat) -> Real: ...
def bc_0(i0: Nat, i1: Nat) -> Real: ...
def eta_0(i0: Nat) -> Real: ...
def pw_0(i0: Nat, i1: Nat) -> Real: ...
def AA_0(i0: Nat, i1: Nat, i2: Nat, i3: Nat) -> Real: ...
def er_0(i0: Nat, i1: Nat, i2: Nat) -> Real: ...
def kk_0(i0: Nat, i1: Nat) -> Real: ...
def dg_0(i0: Nat) -> Nat: ...
def mr_0(i0: Nat) -> Nat: ...
def mp_0(i0: Nat) -> Nat: ...
def ur_0(i0: Nat, i1: Nat, i2: Nat) -> Nat: ...
def up_0(i0: Nat, i1: Nat, i2: Nat) -> Nat: ...
assert all(0 <= cw_0(j) and 0 <= cb_0(j) for j in range(20))
assert 7 <= ni_0 and all(0 < nx_0(r, j, t) for r in range(ni_0) for j in range(20) for t in range(5))
assert all(cb_0(j) == 0 or B == 0 or ncf_0(B, j, t) == 0 for B in range(6) for j in range(20) for t in range(5))
def lc0_0(r: Nat, j: Nat, p: Nat, t: Nat) -> Real:
    return (0 if cb_0(j) == 0 else cw_0(j) * tc(p) * ms(cb_0(j) * real(p + 5) + 2 * sa(j)) / 5) if r == 6 else cw_0(j) * tc(p) * ncf_0(r, j, t) * ms(cb_0(j) * real(p + 5) + nx_0(r, j, t) + sa(j)) * (sa(j) / (cb_0(j) * real(p + 5) + nx_0(r, j, t) + sa(j))) ** dg_0(r)
def la0_0(r: Nat, j: Nat, p: Nat, t: Nat) -> Real:
    return (1 if cb_0(j) == 0 else cb_0(j) * real(p + 5) * (2 * sa(j)) / (cb_0(j) * real(p + 5) + 2 * sa(j))) if r == 6 else (cb_0(j) * real(p + 5) + nx_0(r, j, t)) * sa(j) / (cb_0(j) * real(p + 5) + nx_0(r, j, t) + sa(j))
@table(ni_0, 1400 + ne)
def lc_0(r: Nat, u: Nat) -> Real:
    return lc0_0(r, u // 5 // 14, u // 5 % 14, u % 5) if u < 1400 else -rc_0(r, u - 1400)
@table(ni_0, 1400 + ne)
def la_0(r: Nat, u: Nat) -> Real:
    return la0_0(r, u // 5 // 14, u // 5 % 14, u % 5) if u < 1400 else ea(u - 1400)
def sup_0(r: Nat) -> Real:
    return sum(((0 if lc_0(r, u) == 0 else lc_0(r, u) * (sum(((0 if lc_0(r, v) == 0 else lc_0(r, v) * ((lam_0(r) + la_0(r, u) * la_0(r, v) / lam_0(r)) / (la_0(r, u) + la_0(r, v))))) for v in range(1400 + ne))))) for u in range(1400 + ne))
assert all(0 < lam_0(r) and 0 <= dl_0(r) and rc_0(r, ne) == 0 and all(0 < la_0(r, u) for u in range(1400 + ne)) and sup_0(r) <= dl_0(r) ** 2 for r in range(ni_0))
assert all(dg_0(B) == 0 for B in range(6))
assert all(7 <= mr_0(k) and mr_0(k) < ni_0 and mp_0(k) < npol and dg_0(mr_0(k)) == yd(mp_0(k)) and yd(mp_0(k)) <= 3 and all(ye(mp_0(k), t, c) % 2 == ye(mp_0(k), 0, c) % 2 for t in range(yn(mp_0(k))) for c in range(3)) and sum((yc(mp_0(k), t) * real(ye(mp_0(k), t, 0) * (ye(mp_0(k), t, 0) - 1) + ye(mp_0(k), t, 1) * (ye(mp_0(k), t, 1) - 1) + ye(mp_0(k), t, 2) * (ye(mp_0(k), t, 2) - 1))) for t in range(yn(mp_0(k)))) == 0 for k in range(nk_0))
assert mr_0(nk_0) == ni_0 and mp_0(nk_0) == 0 and dl_0(ni_0) == 0 and rc_0(ni_0, ne) == 1 and all(rc_0(ni_0, e) == 0 for e in range(ne))
@table(ni_0, ni_0)
def GR_0(r: Nat, s: Nat) -> Real:
    return sum((sum((ncf_0(r, j, t) * sum((ncf_0(s, j, u) * sum((cw_0(j) * tc(p) * mom(cb_0(j) * real(p + 5) + nx_0(r, j, t) + nx_0(s, j, u), dg_0(r) + dg_0(s))) for p in range(14))) for u in range(5))) for t in range(5))) for j in range(20))
assert psd(nk_0, lambda k, l: (real(1) if k == l else real(0)) - ang(mp_0(k), mp_0(l), 0, 0) * GR_0(mr_0(k), mr_0(l)))
def t3_0(a: Real, B: Nat, b: Real, C: Nat, g: Real) -> Real:
    return exp(-(a * b / (a + b)) * ((R(B, 0) - R(C, 0)) ** 2 + (R(B, 1) - R(C, 1)) ** 2 + (R(B, 2) - R(C, 2)) ** 2)) * ov(a + b, g, ((a * R(B, 0) + b * R(C, 0)) / (a + b) - R(0, 0)) ** 2 + ((a * R(B, 1) + b * R(C, 1)) / (a + b) - R(0, 1)) ** 2 + ((a * R(B, 2) + b * R(C, 2)) / (a + b) - R(0, 2)) ** 2)
@table(20)
def NN_0(j: Nat) -> Real:
    return sum((sum((sum((ncf_0(B, j, t) * sum((ncf_0(C, j, u) * sum((cw_0(j) * tc(p) * t3_0(nx_0(B, j, t), B, nx_0(C, j, u), C, cb_0(j) * real(p + 5))) for p in range(14))) for u in range(5))) for t in range(5))) for C in range(6))) for B in range(6))
sc_0 = sum((sum((cw_0(j) * tc(p) * ms(2 * sa(j)) if cb_0(j) == 0 else 0) for p in range(14))) for j in range(20))
cst_0 = sum((dl_0(B)) for B in range(6)) + (sc_0 + dl_0(6)) / 2
def vb_0(B: Nat, e: Nat) -> Real:
    return rc_0(B, e) - (rc_0(6, e) / 2 if B == 0 else 0)
assert all(0 < be_0(e) for e in range(nb_0))
assert all(up_0(k, i, t) < npol for k in range(nk_0 + 1) for i in range(nO_0) for t in range(2))
@table(nb_0, nb_0, 15, ne + 1, ne + 1)
def X0_0(a: Nat, b: Nat, d: Nat, e: Nat, f: Nat) -> Real:
    return mom(ea(e) + be_0(a) + (ea(f) + be_0(b)), d)
@table(nb_0, nb_0, 15, ne + 1, ni_0 + 1)
def X1_0(a: Nat, b: Nat, d: Nat, e: Nat, s: Nat) -> Real:
    return sum(((0 if rc_0(s, f) == 0 else rc_0(s, f) * (X0_0(a, b, d, e, f)))) for f in range(ne + 1))
@table(ni_0 + 1, ni_0 + 1, 15, nb_0, nb_0)
def X2_0(r: Nat, s: Nat, d: Nat, a: Nat, b: Nat) -> Real:
    return sum((rc_0(r, e) * X1_0(a, b, d, e, s)) for e in range(ne + 1))
def TT_0(r: Nat, p: Nat, k: Nat, i: Nat, s: Nat, q: Nat, l: Nat, j: Nat) -> Real:
    return sum((sum((sum((bc_0(ur_0(k, i, t), a) * sum((bc_0(ur_0(l, j, u), b) * X2_0(r, s, yd(p) + yd(up_0(k, i, t)) + yd(q) + yd(up_0(l, j, u)), a, b)) for b in range(nb_0))) for a in range(nb_0)) * ang(p, up_0(k, i, t), q, up_0(l, j, u))) for u in range(2))) for t in range(2))
@table(nk_0 + 1, nO_0, nO_0)
def UU_0(k: Nat, i: Nat, j: Nat) -> Real:
    return TT_0(ni_0, 0, k, i, ni_0, 0, k, j)
assert all(UU_0(nk_0, i, i) <= 1 for i in range(nO_0)) and psd(nO_0, lambda i, j: UU_0(nk_0, i, j) - (0.99999 if i == j else real(0)))
assert all(0 < eta_0(k) and all(0 < pw_0(k, i) for i in range(nO_0)) and sum((pw_0(k, i)) for i in range(nO_0)) <= 1 for k in range(nk_0))
@table(nO_0, nO_0)
def GG_0(i: Nat, j: Nat) -> Real:
    return sum((-(1 + eta_0(k)) / 2 * UU_0(k, i, j)) for k in range(nk_0))
def cc_0(k: Nat, i: Nat) -> Real:
    return (1 + eta_0(k)) / 2 * 0.99999 - (2 + eta_0(k) + 1 / eta_0(k)) / pw_0(k, i)
def el_0(y: Nat, k: Nat) -> Nat:
    return 1 if y == 0 else 2 if k < nk_0 else nk_0 + nO_0
def ec_0(y: Nat, k: Nat, i: Nat, s: Nat) -> Real:
    return real(1) if y == 0 else (-real(1) if s == 0 else cc_0(k, i)) if k < nk_0 else real(1) if s < nk_0 else GG_0(i, s - nk_0)
def ef_0(y: Nat, k: Nat, s: Nat) -> Nat:
    return nk_0 if y == 0 else (k if s == 0 else nk_0) if k < nk_0 else s if s < nk_0 else nk_0
def ek_0(y: Nat, k: Nat, s: Nat) -> Nat:
    return k if y == 0 else (nk_0 if s == 0 else k) if k < nk_0 else s if s < nk_0 else nk_0
def ei_0(y: Nat, k: Nat, i: Nat, s: Nat) -> Nat:
    return i if y == 0 else i if k < nk_0 else i if s < nk_0 else s - nk_0
@table(nl_0, nb_0, ne + 1)
def LO_0(p: Nat, a: Nat, e: Nat) -> Real:
    return ov(ea(e) + be_0(a), pa(p + of_0), (R(0, 0) - pc(p + of_0, 0)) ** 2 + (R(0, 1) - pc(p + of_0, 1)) ** 2 + (R(0, 2) - pc(p + of_0, 2)) ** 2)
@table(nl_0, nl_0)
def LS_0(p: Nat, q: Nat) -> Real:
    return PS(p + of_0, q + of_0)
@table(2, nk_0 + 1, nO_0, nl_0)
def cf_0(y: Nat, k: Nat, i: Nat, p: Nat) -> Real:
    return sum(((0 if AA_0(y, k, i, b) == 0 else AA_0(y, k, i, b) * (fd(b, p + of_0)))) for b in range(ns))
def b0_0_d() -> Nat: ...
b0_0 = b0_0_d()
def b1_0_d() -> Nat: ...
b1_0 = b1_0_d()
assert n0 <= b0_0 and of_0 + nl_0 <= np and all(b < b0_0 or b1_0 <= b or (of_0 <= p and p < of_0 + nl_0) or fd(b, p) == 0 for b in range(ns) for p in range(np))
assert all((b0_0 <= b and b < b1_0) or AA_0(y, k, i, b) == 0 for y in range(2) for k in range(nk_0 + 1) for i in range(nO_0) for b in range(ns))
@table(nl_0, nb_0, ne + 1, 3)
def LM_0(p: Nat, a: Nat, e: Nat, c: Nat) -> Real:
    return ((ea(e) + be_0(a)) * R(0, c) + pa(p + of_0) * pc(p + of_0, c)) / (ea(e) + be_0(a) + pa(p + of_0)) - R(0, c)
@table(nl_0, 3, 8, nb_0, ne + 1)
def LV_0(p: Nat, c: Nat, n: Nat, a: Nat, e: Nat) -> Real:
    return mm(n, LM_0(p, a, e, c), 1 / (2 * (ea(e) + be_0(a) + pa(p + of_0))))
def TL_0(r: Nat, q: Nat, k: Nat, i: Nat, p: Nat) -> Real:
    return sum((sum((yc(q, u) * sum((yc(up_0(k, i, t), v) * sum(((0 if rc_0(r, e) == 0 else rc_0(r, e) * (sum((bc_0(ur_0(k, i, t), a) * (LO_0(p, a, e) * (LV_0(p, 0, ye(q, u, 0) + ye(up_0(k, i, t), v, 0), a, e) * LV_0(p, 1, ye(q, u, 1) + ye(up_0(k, i, t), v, 1), a, e) * LV_0(p, 2, ye(q, u, 2) + ye(up_0(k, i, t), v, 2), a, e)))) for a in range(nb_0))))) for e in range(ne + 1))) for v in range(yn(up_0(k, i, t))))) for u in range(yn(q)))) for t in range(2))
@table(nl_0, 2, nk_0 + 1, nO_0)
def EL_0(p: Nat, y: Nat, k: Nat, i: Nat) -> Real:
    return (0 if cf_0(y, k, i, p) == 0 else cf_0(y, k, i, p) * (sum((ec_0(y, k, i, s) * TL_0(mr_0(ef_0(y, k, s)), mp_0(ef_0(y, k, s)), ek_0(y, k, s), ei_0(y, k, i, s), p)) for s in range(el_0(y, k)))))
def EE_0(y: Nat, k: Nat, i: Nat) -> Real:
    return sum((ec_0(y, k, i, s) * sum((ec_0(y, k, i, t) * TT_0(mr_0(ef_0(y, k, s)), mp_0(ef_0(y, k, s)), ek_0(y, k, s), ei_0(y, k, i, s), mr_0(ef_0(y, k, t)), mp_0(ef_0(y, k, t)), ek_0(y, k, t), ei_0(y, k, i, t))) for t in range(el_0(y, k)))) for s in range(el_0(y, k)))
def e1_0(y: Nat, k: Nat, i: Nat) -> Real:
    return sqrt(EE_0(y, k, i) - 2 * sum((EL_0(p, y, k, i)) for p in range(nl_0)) + sum(((0 if cf_0(y, k, i, p) == 0 else cf_0(y, k, i, p) * (sum((cf_0(y, k, i, q) * LS_0(p, q)) for q in range(nl_0))))) for p in range(nl_0)))
def e2_0(y: Nat, k: Nat, i: Nat) -> Real:
    return sum((abs(ec_0(y, k, i, s)) * (dl_0(mr_0(ef_0(y, k, s))) * sqrt(TT_0(ni_0, mp_0(ef_0(y, k, s)), ek_0(y, k, s), ei_0(y, k, i, s), ni_0, mp_0(ef_0(y, k, s)), ek_0(y, k, s), ei_0(y, k, i, s))))) for s in range(el_0(y, k)))
assert all(e2_0(y, k, i) + e1_0(y, k, i) <= er_0(y, k, i) for k in range(nk_0 + 1) for i in range(nO_0) for y in range(2))
assert all(0 < kk_0(k, i) for k in range(nk_0 + 1) for i in range(nO_0))
kap_0 = sum((sum((kk_0(k, i) / 2 + er_0(0, k, i) * er_0(1, k, i)) for i in range(nO_0))) for k in range(nk_0 + 1))
@table(ns, nk_0 + 1, nO_0)
def M0_0(b: Nat, k: Nat, i: Nat) -> Real:
    return AA_0(1, k, i, b) - er_0(1, k, i) ** 2 / kk_0(k, i) * AA_0(0, k, i, b)
@table(ns, nk_0 + 1, nO_0)
def M1_0(b: Nat, k: Nat, i: Nat) -> Real:
    return -(er_0(0, k, i) ** 2 / kk_0(k, i)) * AA_0(1, k, i, b)
@table(ns, ns)
def MK_0(b: Nat, c: Nat) -> Real:
    return sum((sum(((0 if AA_0(0, k, i, b) == 0 else AA_0(0, k, i, b) * (M0_0(c, k, i))) + (0 if AA_0(1, k, i, b) == 0 else AA_0(1, k, i, b) * (M1_0(c, k, i)))) for i in range(nO_0))) for k in range(nk_0 + 1))
# Left out here: 285 repetitive lines, which define ni_1_d, nk_1_d, nO_1_d, nb_1_d, nr_1_d, of_1_d, nl_1_d, cw_1, cb_1, ncf_1, nx_1, rc_1 and more.

def vw(i0: Nat) -> Real: ...
def hb(i0: Nat) -> Real: ...
def ga(i0: Nat) -> Real: ...
def kw(i0: Nat) -> Real: ...
def par(i0: Nat) -> Real: ...
def vB(i0: Nat) -> Nat: ...
@table(ng + 2)
def gr(i: Nat) -> Real:
    return exp(real(i) * 54 / ng - 34)
assert all(0 < va(v) and vB(v) < 6 for v in range(nv))
def vt(B: Nat, e: Nat) -> Real:
    return vb_0(B, e) + vb_1(B, e) + vb_2(B, e)
def ol(B: Nat) -> Nat:
    return 20 if B == 6 else ne + nv
@table(7, ne + nv)
def oc(B: Nat, e: Nat) -> Real:
    return (-(sw(e % 20) * ms(sa(e % 20) + sa(e % 20)))) if B == 6 else vt(B, e) if e < ne else -vw(e - ne) if vB(e - ne) == B else 0
@table(7, ne + nv)
def oa(B: Nat, e: Nat) -> Real:
    return sa(e % 20) / 2 if B == 6 else ea(e) if e < ne else va(e - ne)
def al(B: Nat) -> Real:
    return 1 if B == 6 else -ZZ(B)
@table(7, ne + nv)
def op(B: Nat, e: Nat) -> Real:
    return oc(B, e) if 0 < oc(B, e) else 0
@table(7, ne + nv)
def om(B: Nat, e: Nat) -> Real:
    return 0 if 0 < oc(B, e) else -oc(B, e)
@table(ng + 2, 7)
def OP(i: Nat, B: Nat) -> Real:
    return sum(((0 if op(B, e) == 0 else op(B, e) * (exp(-oa(B, e) * gr(i))))) for e in range(ol(B))) + max(al(B), 0) / sqrt(gr(i)) + hb(B) / gr(i) + ga(B)
@table(ng + 2, 7)
def OM(i: Nat, B: Nat) -> Real:
    return sum(((0 if om(B, e) == 0 else om(B, e) * (exp(-oa(B, e) * gr(i))))) for e in range(ol(B))) + max(-al(B), 0) / sqrt(gr(i))
assert all(0 < gr(i) and gr(i) < gr(i + 1) for i in range(ng + 1))
assert all(0 <= hb(B) and all(0 <= oa(B, e) for e in range(ol(B))) and sum((om(B, e)) for e in range(ol(B))) <= al(B) / sqrt(gr(1)) + hb(B) / gr(1) and OM(ng + 1, B) <= ga(B) and all(OM(i + 1, B) <= OP(i + 1, B) and OM(i + 2, B) <= OP(i + 1, B) + (OP(i + 1, B) - OP(i, B)) / (gr(i + 1) - gr(i)) * (gr(i + 2) - gr(i + 1)) for i in range(ng)) for B in range(7))
def il(i0: Nat, i1: Nat) -> Real: ...
def ir(i0: Nat, i1: Nat) -> Real: ...
def fl(i0: Nat, i1: Nat) -> Nat: ...
def fr(i0: Nat, i1: Nat) -> Nat: ...
def bi(i0: Nat, i1: Nat) -> Nat: ...
def ch(i0: Nat) -> Nat: ...
def ax(i0: Nat) -> Nat: ...
tau = 0.5 - 4 * sum((hb(B)) for B in range(6))
eps = par(0)
assert 0 < tau and 0 < eps and eps < 1 and all(0 <= kw(c) for c in range(nc))
def dlo(k: Nat, I: Nat, c: Real) -> Real:
    return max(0, max(0 if fl(k, I) == 1 else il(k, I) - c, 0 if fr(k, I) == 1 else c - ir(k, I)))
assert 0 < nq and nq < nn and all(fl(k, bi(0, k)) == 1 and fr(k, bi(0, k)) == 1 and bi(nq, k) == bi(0, k) for k in range(3))
assert all(3 <= ax(n) or (n < ch(n) and ch(n) + 1 < (nq if n < nq else nn) and all(k == ax(n) or (bi(ch(n), k) == bi(n, k) and bi(ch(n) + 1, k) == bi(n, k)) for k in range(3)) and fl(ax(n), bi(ch(n), ax(n))) == fl(ax(n), bi(n, ax(n))) and il(ax(n), bi(ch(n), ax(n))) == il(ax(n), bi(n, ax(n))) and fr(ax(n), bi(ch(n) + 1, ax(n))) == fr(ax(n), bi(n, ax(n))) and ir(ax(n), bi(ch(n) + 1, ax(n))) == ir(ax(n), bi(n, ax(n))) and il(ax(n), bi(ch(n) + 1, ax(n))) == ir(ax(n), bi(ch(n), ax(n)))) for n in range(nn))
def dB(n: Nat, B: Nat) -> Real:
    return dlo(0, bi(n, 0), R(B, 0)) ** 2 + dlo(1, bi(n, 1), R(B, 1)) ** 2 + dlo(2, bi(n, 2), R(B, 2)) ** 2
assert all(ax(n) < 3 or all(cw_0(j) * th(exp(-cb_0(j) * dB(n, 0))) + cw_1(j) * th(exp(-cb_1(j) * dB(n, 1))) + cw_2(j) * th(exp(-cb_2(j) * dB(n, 2))) <= sw(j) for j in range(20)) for n in range(nq))
@table(nc + nv)
def wa(c: Nat) -> Real:
    return pa(no + c) if c < nc else va(c - nc)
@table(nc + nv, 3)
def wc(c: Nat, k: Nat) -> Real:
    return pc(no + c, k) if c < nc else R(vB(c - nc), k)
@table(2, nc + nv)
def ww(r: Nat, c: Nat) -> Real:
    return (kw(c) if c < nc else vw(c - nc)) if r == 0 else (-(kw(c) * (pi ** 2 / (16 * pa(no + c)))) if c < nc else 0)
assert all(0 < wa(c) for c in range(nc + nv))
@table(2, 3, nI, nc + nv)
def far(r: Nat, k: Nat, I: Nat, c: Nat) -> Nat:
    return 1 if (8.0123 < wa(c) * dlo(k, I, wc(c, k)) ** 2 and 0 <= ww(r, c)) or abs(ww(r, c)) * exp(-wa(c) * dlo(k, I, wc(c, k)) ** 2) < 0.0000003 else 0
def ed(w: Real, a: Real, c: Real, k: Nat, I: Nat, s: Real) -> Real:
    u = (il(k, I) + ir(k, I)) / 2 - c
    h = (ir(k, I) - il(k, I)) / 2
    return (exp(-a * u ** 2) * (1 - a * h ** 2 - 2 * a * u * h * s) if 0 <= w else exp(-a * u ** 2 - 2 * a * u * h * s)) if fl(k, I) != 1 and fr(k, I) != 1 and a * h ** 2 + abs(2 * a * u * h) < 0.999 else (0 if 0 <= w else exp(-a * dlo(k, I, c) ** 2))
@table(2, 3, nI, 2, nc + nv)
def ED(r: Nat, k: Nat, I: Nat, s: Nat, c: Nat) -> Real:
    return 0 if far(r, k, I, c) == 1 else ed(ww(r, c), wa(c), wc(c, k), k, I, 2 * real(s) - 1)
def cor(r: Nat, I: Nat, J: Nat, K: Nat, s: Nat, t: Nat, u: Nat) -> Real:
    return sum((0 if far(r, 0, I, c) == 1 or far(r, 1, J, c) == 1 or far(r, 2, K, c) == 1 else ww(r, c) * (ED(r, 0, I, s, c) * ED(r, 1, J, t, c) * ED(r, 2, K, u, c))) for c in range(nc + nv))
def nr(r: Nat, I: Nat, J: Nat, K: Nat, c: Nat) -> Nat:
    return 0 if nc + nv <= c or far(r, 0, I, c) == 1 or far(r, 1, J, c) == 1 or far(r, 2, K, c) == 1 else 1
@table(2, nI, 2, nc + nv)
def EW(r: Nat, I: Nat, s: Nat, c: Nat) -> Real:
    return ww(r, c) * ED(r, 0, I, s, c)
def cor2(r: Nat, I: Nat, J: Nat, K: Nat, s: Nat, t: Nat, u: Nat) -> Real:
    return sum((0 if sum((nr(r, I, J, K, 12 * q + c)) for c in range(12)) == 0 else sum((0 if nr(r, I, J, K, 12 * q + c) == 0 else EW(r, I, s, 12 * q + c) * ED(r, 1, J, t, 12 * q + c) * ED(r, 2, K, u, 12 * q + c)) for c in range(12))) for q in range((nc + nv) // 12 + 1))
@table(2)
def lim(r: Nat) -> Real:
    return real(nc + nv) * 0.0000003 - (par(1) if r == 0 else tau * eps)
assert all(n < nq or ax(n) < 3 or all(lim(r) <= cor2(r, bi(n, 0), bi(n, 1), bi(n, 2), s, t, u) for r in range(2) for s in range(2) for t in range(2) for u in range(2)) for n in range(nn))
def la(i0: Nat) -> Real: ...
def Nd(i0: Nat, i1: Nat) -> Real: ...
def Pd(i0: Nat, i1: Nat) -> Real: ...
def Zd(i0: Nat, i1: Nat) -> Real: ...
@table(no, no)
def SO(p: Nat, q: Nat) -> Real:
    return PS(p, q)
@table(2, n0, no)
def S1(s: Nat, j: Nat, p: Nat) -> Real:
    return sum((c0(s, j, q) * SO(p, q)) for q in range(no))
@table(2, n0, n0)
def S2(s: Nat, i: Nat, j: Nat) -> Real:
    return sum((c0(s, i, p) * S1(s, j, p)) for p in range(no))
@table(2, n0 + 1, n0, n0)
def gm(s: Nat, k: Nat, i: Nat, j: Nat) -> Real:
    return S2(s, i, j) if k == 0 else gm(s, k - 1, i, j) + (1 / sqrt(gm(s, k - 1, k - 1, k - 1)) - 1 if j == k - 1 else -gm(s, k - 1, j, k - 1) / gm(s, k - 1, k - 1, k - 1)) * gm(s, k - 1, i, k - 1) + (1 / sqrt(gm(s, k - 1, k - 1, k - 1)) - 1 if i == k - 1 else -gm(s, k - 1, i, k - 1) / gm(s, k - 1, k - 1, k - 1)) * (gm(s, k - 1, k - 1, j) + (1 / sqrt(gm(s, k - 1, k - 1, k - 1)) - 1 if j == k - 1 else -gm(s, k - 1, j, k - 1) / gm(s, k - 1, k - 1, k - 1)) * gm(s, k - 1, k - 1, k - 1))
@table(2, n0 + 1, n0, n0)
def gs(s: Nat, k: Nat, i: Nat, a: Nat) -> Real:
    return (real(1) if i == a else real(0)) if k == 0 else gs(s, k - 1, i, a) + (1 / sqrt(gm(s, k - 1, k - 1, k - 1)) - 1 if i == k - 1 else -gm(s, k - 1, i, k - 1) / gm(s, k - 1, k - 1, k - 1)) * gs(s, k - 1, k - 1, a)
assert all(0 < gm(s, k, k, k) for s in range(2) for k in range(n0))
@table(2, n0, no)
def orb(s: Nat, i: Nat, p: Nat) -> Real:
    return sum((gs(s, n0, i, a) * c0(s, a, p)) for a in range(n0))
@table(no, no)
def KO(p: Nat, q: Nat) -> Real:
    return 2 * (pa(p) * pa(q) / (pa(p) + pa(q))) * (3 - 2 * (pa(p) * pa(q) / (pa(p) + pa(q))) * pd2(p, q)) * PS(p, q)
def KK(s: Nat, i: Nat, j: Nat) -> Real:
    return sum((orb(s, i, p) * sum((orb(s, j, q) * KO(p, q)) for q in range(no))) for p in range(no))
def ck(s: Real, d: Real) -> Real:
    return erf(sqrt(d / s)) / sqrt(d) if par(3) < d else 2 / sqrt(pi * s) * boys(0, d / s)
assert 0 <= par(3)
assert hb(6) == 0
@table(no, nv)
def vk(p: Nat, v: Nat) -> Real:
    return vw(v) * exp(-(va(v) * pa(p) / (va(v) + pa(p))) * ((R(vB(v), 0) - pc(p, 0)) ** 2 + (R(vB(v), 1) - pc(p, 1)) ** 2 + (R(vB(v), 2) - pc(p, 2)) ** 2))
@table(no, nv, 3)
def vm(p: Nat, v: Nat, k: Nat) -> Real:
    return (va(v) * R(vB(v), k) + pa(p) * pc(p, k)) / (va(v) + pa(p))
@table(no, nv)
def vs(p: Nat, v: Nat) -> Real:
    return 1 / (va(v) + pa(p))
@table(no, nv)
def vq(p: Nat, v: Nat) -> Real:
    return vk(p, v) * ms(va(v) + pa(p))
@table(np)
def pm(p: Nat) -> Real:
    return ms(pa(p))
@table(np)
def pv(p: Nat) -> Real:
    return 1 / pa(p)
@table(np, np)
def C0(p: Nat, q: Nat) -> Real:
    return pm(p) * pm(q) * ck(pv(p) + pv(q), pd2(p, q)) if q <= p else 0
@table(no, np)
def C1(p: Nat, q: Nat) -> Real:
    return sum((vq(p, v) * ck(vs(p, v) + pv(q), (vm(p, v, 0) - pc(q, 0)) ** 2 + (vm(p, v, 1) - pc(q, 1)) ** 2 + (vm(p, v, 2) - pc(q, 2)) ** 2)) for v in range(nv)) * pm(q)
@table(no, no)
def C2(p: Nat, q: Nat) -> Real:
    return sum((vq(p, v) * sum((vq(q, w) * ck(vs(p, v) + vs(q, w), (vm(p, v, 0) - vm(q, w, 0)) ** 2 + (vm(p, v, 1) - vm(q, w, 1)) ** 2 + (vm(p, v, 2) - vm(q, w, 2)) ** 2)) for w in range(nv))) for v in range(nv)) if q <= p else 0
def CP(p: Nat, q: Nat) -> Real:
    return ((C0(p, q) if q <= p else C0(q, p)) if q < np else C1(q - np, p)) if p < np else C1(p - np, q) if q < np else C2(p - np, q - np) if q <= p else C2(q - np, p - np)
@table(np + no, no)
def SQ(p: Nat, q: Nat) -> Real:
    return PS(p, q) if p < np else sum((vk(p - np, v) * ov(va(v) + pa(p - np), pa(q), (vm(p - np, v, 0) - pc(q, 0)) ** 2 + (vm(p - np, v, 1) - pc(q, 1)) ** 2 + (vm(p - np, v, 2) - pc(q, 2)) ** 2)) for v in range(nv))
@table(np + no, n0)
def SI(p: Nat, i: Nat) -> Real:
    return sum((orb(0, i, q) * SQ(p, q)) for q in range(no))
@table(ns + n0, np + no)
def fc(b: Nat, p: Nat) -> Real:
    return (orb(0, b, p) if p < no else 0) if b < n0 else (fd(b, p) if p < np else 0) if b < ns else (0 if p < np else orb(0, b - ns, p - np))
@table(ns + n0, n0)
def SF(b: Nat, i: Nat) -> Real:
    return sum(((0 if fc(b, p) == 0 else fc(b, p) * (SI(p, i)))) for p in range(np + no))
def f0(i0: Nat) -> Nat: ...
def f1(i0: Nat) -> Nat: ...
assert all(f0(b) + f1(b) <= np + no and all((f0(b) <= p and p < f0(b) + f1(b)) or fc(b, p) == 0 for p in range(np + no)) for b in range(ns + n0))
@table(np + no, ns + n0)
def CF(q: Nat, b: Nat) -> Real:
    return sum((fc(b, p + f0(b)) * CP(p + f0(b), q)) for p in range(f1(b)))
@table(ns + n0, ns + n0)
def CC(b: Nat, c: Nat) -> Real:
    return sum((fc(c, q + f0(c)) * CF(q + f0(c), b)) for q in range(f1(c)))
@table(ns + n0, ns + n0)
def MS(b: Nat, c: Nat) -> Real:
    return ((MK_0(b, c) + MK_1(b, c) + MK_2(b, c) if c < ns else 0) if b < ns else 0) + (((-tau * eps / (1 - eps) * KK(0, b, c) - SF(ns + b, c) if c < n0 else 0) + (real(2) if c == ns + b else real(0)) + (par(1) + la(b) if c == b else 0)) if b < n0 else 0)
assert psd(ns + n0, lambda b, c: MS(b, c) + sum((Nd(n, b) * Nd(n, c)) for n in range(nN)) - sum((Pd(n, b) * Pd(n, c)) for n in range(nP)))
@table(nc + nN)
def gg(n: Nat) -> Real:
    return sqrt(kw(n) / pm(no + n)) if n < nc else 0
@table(ns + n0, nc + nN)
def H0(b: Nat, n: Nat) -> Real:
    return (0 if n < nc else Nd(n - nc, b)) - sum((Zd(n, m) * Pd(m, b)) for m in range(nP))
@table(nc + nN, ns + n0)
def HH(n: Nat, b: Nat) -> Real:
    return H0(b, n) - (gg(n) * SI(no + n, b) + eps * sum((H0(c, n) * SF(c, b)) for c in range(ns + n0)) if b < n0 else 0)
def HY(n: Nat, b: Nat) -> Real:
    return 2 * gg(n) * CF(no + n, b) + sum((HH(n, c) * CC(b, c)) for c in range(ns + n0))
fac = 4 * pi * (tau * (1 - eps))
@table(nc + nN, n0)
def HX(n: Nat, b: Nat) -> Real:
    return gg(n) * SI(no + n, b) + eps * sum((H0(c, n) * SF(c, b)) for c in range(ns + n0))
@table(ns + n0, nP)
def PC(b: Nat, l: Nat) -> Real:
    return sum((Pd(l, c) * CC(b, c)) for c in range(ns + n0))
@table(nc + nN, ns + n0)
def HZ(n: Nat, b: Nat) -> Real:
    return 2 * gg(n) * CF(no + n, b) + (-sum((Zd(n, l) * PC(b, l)) for l in range(nP)) - sum((HX(n, c) * CC(b, c)) for c in range(n0))) if n < nc else HY(n, b)
@table(nc + nN, nP)
def PZ(m: Nat, l: Nat) -> Real:
    return sum((Pd(l, b) * HZ(m, b)) for b in range(ns + n0)) / fac - Zd(m, l)
assert psd(nc + nN, lambda n, m: (real(1) if n == m else real(0)) + sum((Zd(n, l) * PZ(m, l)) for l in range(nP)) + (sum((HX(n, b) * HZ(m, b)) for b in range(n0)) - gg(n) * gg(m) * CP(no + n, no + m)) / fac if n < nc else (real(1) if n == m else real(0)) - sum((Zd(n, l) * Zd(m, l)) for l in range(nP)) - (gg(n) * gg(m) * CP(no + n, no + m) + sum((HH(n, b) * HZ(m, b)) for b in range(ns + n0))) / fac)
assert all(0 <= la(i) for i in range(n0))
def rr(B: Nat, C: Nat) -> Real:
    return ZZ(B) * ZZ(C) / sqrt((R(B, 0) - R(C, 0)) ** 2 + (R(B, 1) - R(C, 1)) ** 2 + (R(B, 2) - R(C, 2)) ** 2)
enn = rr(2, 1) + rr(2, 0) + rr(2, 3) + rr(2, 4) + rr(2, 5) + rr(1, 0) + rr(1, 3) + rr(1, 4) + rr(1, 5) + rr(0, 3) + rr(0, 4) + rr(0, 5) + rr(3, 4) + rr(3, 5) + rr(4, 5)
low = enn - (sum((NN_0(j) + NN_1(j) + NN_2(j)) for j in range(20)) / 2 + 28 * (cst_0 + cst_1 + cst_2 + sum((ga(B)) for B in range(6))) + 378 * ga(6)) - 28 * (kap_0 + kap_1 + kap_2 + par(1)) - sum((la(i) * 2) for i in range(n0))
assert -367.7958 <= show(low)
@table(no, no)
def qk(p: Nat, q: Nat) -> Real:
    return exp(-(pa(p) * pa(q) / (pa(p) + pa(q))) * pd2(p, q)) * ms(pa(p) + pa(q))
@table(no, no)
def qs(p: Nat, q: Nat) -> Real:
    return 1 / (pa(p) + pa(q))
@table(no, no, 3)
def qm(p: Nat, q: Nat, k: Nat) -> Real:
    return (pa(p) * pc(p, k) + pa(q) * pc(q, k)) / (pa(p) + pa(q))
@table(no, no)
def DM(p: Nat, q: Nat) -> Real:
    return sum((orb(1, i, p) * orb(1, i, q)) for i in range(14))
@table(no, no)
def VN(p: Nat, q: Nat) -> Real:
    return sum((-ZZ(B) * (qk(p, q) * ck(qs(p, q), (qm(p, q, 0) - R(B, 0)) ** 2 + (qm(p, q, 1) - R(B, 1)) ** 2 + (qm(p, q, 2) - R(B, 2)) ** 2))) for B in range(6))
@table(no, no)
def qw(p: Nat, q: Nat) -> Real:
    return (0.5 if p == q else real(1)) * qk(p, q)
@table(no, no)
def E2(a: Nat, b: Nat) -> Real:
    return sum(((0.5 if a == c else real(1)) * sum((qw(c, d) * (4 * DM(a, b) * DM(c, d) - DM(a, d) * DM(b, c) - DM(a, c) * DM(b, d)) * ck(qs(a, b) + qs(c, d), (qm(a, b, 0) - qm(c, d, 0)) ** 2 + (qm(a, b, 1) - qm(c, d, 1)) ** 2 + (qm(a, b, 2) - qm(c, d, 2)) ** 2)) for d in range(c + 1))) for c in range(a + 1)) if b <= a else 0
upp = sum((KK(1, i, i)) for i in range(14)) + 4 * sum((sum((qw(a, b) * E2(a, b)) for b in range(a + 1))) for a in range(no)) + 2 * sum((sum((orb(1, i, p) * sum((orb(1, i, q) * VN(p, q)) for q in range(no))) for p in range(no))) for i in range(14)) + enn
assert show(upp) < -352.5257
```

The certificate's arrays, by value or by size: ne_d = 88; ea: 89; sa: 20; sw: 20; npol_d = 135; ye: 135 × 12 × 3; yc: 135 × 12; yn: 135; yd: 135; ni_0_d = 36; nk_0_d = 109; nO_0_d = 5; nb_0_d = 12; nr_0_d = 0; nl_0_d = 1042; cw_0: 20; cb_0: 20; ncf_0: 36 × 20 × 5; nx_0: 36 × 20 × 5; rc_0: 37 × 89; dl_0: 37; lam_0: 36; be_0: 12; bc_0: 854 × 12; eta_0: 109; pw_0: 109 × 5; er_0: 2 × 110 × 5; kk_0: 110 × 5; dg_0 = [0, 0, 0, 0, 0, 0, 0, 0, 0, 0, 0, 0, 0, 0, 0, 1, 1, 1, 1, 1, 1, 1, 1, 2, 2, 2, 2, 2, 2, 2, 3, 3, 3, 3, 3, 3]; mr_0: 110; mp_0: 110; ur_0: 110 × 5 × 2; up_0: 110 × 5 × 2; ni_1_d = 31; nk_1_d = 86; nO_1_d = 5; nb_1_d = 11; nr_1_d = 0; nl_1_d = 964; cw_1: 20; cb_1: 20; ncf_1: 31 × 20 × 5; nx_1: 31 × 20 × 5; rc_1: 32 × 89; dl_1: 32; lam_1: 31; be_1: 11; bc_1: 673 × 11; eta_1: 86; pw_1: 86 × 5; er_1: 2 × 87 × 5; kk_1: 87 × 5; dg_1 = [0, 0, 0, 0, 0, 0, 0, 0, 0, 0, 0, 0, 0, 0, 1, 1, 1, 1, 1, 1, 1, 2, 2, 2, 2, 2, 2, 3, 3, 3, 3]; mr_1: 87; mp_1: 87; ur_1: 87 × 5 × 2; up_1: 87 × 5 × 2; ni_2_d = 16; nk_2_d = 29; nO_2_d = 1; nb_2_d = 8; nr_2_d = 0; nl_2_d = 730; cw_2: 20; cb_2: 20; ncf_2: 16 × 20 × 5; nx_2: 16 × 20 × 5; rc_2: 17 × 89; dl_2: 17; lam_2 = [1.0, 1.0, 10.0, 1.0, 1.0, 1.0, 10.0, 1.0, 10.0, 10.0, 10.0, 10.0, 1.0, 10.0, 10.0, 10.0]; be_2: 8; bc_2: 31 × 8; eta_2: 29; pw_2: 29 × 1; er_2: 2 × 30 × 1; kk_2: 30 × 1; dg_2 = [0, 0, 0, 0, 0, 0, 0, 0, 0, 0, 1, 1, 1, 2, 2, 3]; mr_2 = [7, 8, 9, 10, 10, 10, 11, 11, 11, 12, 12, 12, 13, 13, 13, 13, 13, 14, 14, 14, 14, 14, 15, 15, 15, 15, 15, 15, 15, 16]; mp_2 = [0, 0, 0, 1, 2, 3, 1, 2, 3, 1, 2, 3, 4, 5, 6, 7, 8, 4, 5, 6, 7, 8, 9, 10, 11, 12, 13, 14, 15, 0]; ur_2: 30 × 1 × 2; ….

The calls to `show` printed:

```text
[-367.7955722556359747969758 +/- 4.39e-23]
[-352.5258542349915032961807 +/- 8.75e-19]
```

## Proof

Comments that start with `-->` or `/->` are Lean's own output: what is new in the first goal and its hypotheses before the next tactic, apart from very long entries. In them, … is a subterm that hasn't changed since that goal or hypothesis was last shown.

```lean
-- Left out here: 64 repetitive declarations (hsa, hea, hpa, …, hgs).
section
lemma Facts.hck (H : Facts) :   ((0 : ℝ) ≤ (Numerics.«par» (3 : ℕ))) := H.2.2.2.2.2.2.2.2.2.2.2.2.2.2.2.2.2.2.2.2.2.2.2.2.2.2.2.2.2.2.2.2.2.2.2.2.2.2.2.2.2.2.2.2.2.2.2.2.2.2.2.2.2.2.2.2.2.2.2.2.2.2.2.2.1
lemma Facts.hhb (H : Facts) :   ((Numerics.«hb» (6 : ℕ)) = (0 : ℝ)) := H.2.2.2.2.2.2.2.2.2.2.2.2.2.2.2.2.2.2.2.2.2.2.2.2.2.2.2.2.2.2.2.2.2.2.2.2.2.2.2.2.2.2.2.2.2.2.2.2.2.2.2.2.2.2.2.2.2.2.2.2.2.2.2.2.2.1
lemma Facts.hfw (H : Facts) :   (∀ «b» : ℕ, «b» < (Numerics.«ns» + Numerics.«n0») → ((((Numerics.«f0» «b») + (Numerics.«f1» «b»)) ≤ (Numerics.«np» + Numerics.«no»)) ∧ (∀ «p» : ℕ, «p» < (Numerics.«np» + Numerics.«no») → ((((Numerics.«f0» «b») ≤ «p») ∧ («p» < ((Numerics.«f0» «b») + (Numerics.«f1» «b»)))) ∨ ((Numerics.«fc» «b» «p») = (0 : ℝ)))))) := …  -- left out, as it's much like another proof
lemma Facts.hsm (H : Facts) :   (Numerics.psd (Numerics.«ns» + Numerics.«n0») fun «b» «c» : ℕ => (((Numerics.«MS» «b» «c») + (∑ «n» ∈ Finset.range Numerics.«nN», ((Numerics.«Nd» «n» «b») * (Numerics.«Nd» «n» «c»)))) - (∑ «n» ∈ Finset.range Numerics.«nP», ((Numerics.«Pd» «n» «b») * (Numerics.«Pd» «n» «c»))))) := …  -- left out, as it's much like another proof
lemma Facts.hbig (H : Facts) :   (Numerics.psd (Numerics.«nc» + Numerics.«nN») fun «n» «m» : ℕ => (if («n» < Numerics.«nc») then (((if («n» = «m») then ((1 : ℝ)) else ((0 : ℝ))) + (∑ «l» ∈ Finset.range Numerics.«nP», ((Numerics.«Zd» «n» «l») * (Numerics.«PZ» «m» «l»)))) + (((∑ «b» ∈ Finset.range … (the rest restates the numerics in Lean)
lemma Facts.hla (H : Facts) :   (∀ «i» : ℕ, «i» < Numerics.«n0» → ((0 : ℝ) ≤ (Numerics.«la» «i»))) := …  -- left out, as it's much like another proof
lemma Facts.hlow (H : Facts) :   ((-(367.7958 : ℝ)) ≤ (Numerics.«low»)) := H.2.2.2.2.2.2.2.2.2.2.2.2.2.2.2.2.2.2.2.2.2.2.2.2.2.2.2.2.2.2.2.2.2.2.2.2.2.2.2.2.2.2.2.2.2.2.2.2.2.2.2.2.2.2.2.2.2.2.2.2.2.2.2.2.2.2.2.2.2.2.1
lemma Facts.hupp (H : Facts) :   ((Numerics.«upp») < (-(352.5257 : ℝ))) := H.2.2.2.2.2.2.2.2.2.2.2.2.2.2.2.2.2.2.2.2.2.2.2.2.2.2.2.2.2.2.2.2.2.2.2.2.2.2.2.2.2.2.2.2.2.2.2.2.2.2.2.2.2.2.2.2.2.2.2.2.2.2.2.2.2.2.2.2.2.2.2.1
end
section
open MeasureTheory Real Finset Filter Topology
noncomputable section
@[fun_prop] def Bd (f : Space → ℝ) : Prop := Continuous f ∧ ∃ C, ∀ x, |f x| ≤ C
@[fun_prop] def Nice (f : Space → ℝ) : Prop := Continuous f ∧ ∀ n : ℕ, ∃ C, ∀ x, (1+‖x‖)^n * |f x| ≤ C
section
variable {f g h : Space → ℝ}
lemma Nice.bd (hf : Nice f) : Bd f := ⟨hf.1, by simpa using hf.2 0⟩
@[fun_prop] lemma Bd.const (c : ℝ) : Bd fun _ => c := ⟨continuous_const, |c|, fun _ => le_rfl⟩
lemma Bd.mul (hf : Bd f) (hg : Nice g) : Nice fun x => f x * g x := by
  refine ⟨hf.1.mul hg.1, fun n => ?_⟩
  --> n : ℕ  ⊢ ∃ C, ∀ (x : Space), (1 + ‖x‖) ^ n * |(fun x => f x * g x) x| ≤ C
  obtain ⟨C,hC⟩ := hf.2; obtain ⟨D,hD⟩ := hg.2 n
  --> C : ℝ;  hC : ∀ (x : Space), |f x| ≤ C;  D : ℝ;  hD : ∀ (x : Space), (1 + ‖x‖) ^ n * |g x| ≤ D
  refine ⟨C*D, fun x => ?_⟩
  --> x : Space  ⊢ (1 + ‖x‖) ^ n * |(fun x => f x * g x) x| ≤ C * D
  rw [abs_mul, mul_left_comm]
  --> ⊢ |f x| * ((1 + ‖x‖) ^ n * |g x|) ≤ C * D
  exact mul_le_mul (hC x) (hD x) (by positivity) ((abs_nonneg _).trans (hC x))
@[fun_prop] lemma Nice.mul (hf : Nice f) (hg : Nice g) : Nice fun x => f x * g x := hf.bd.mul hg
@[fun_prop] lemma Nice.cmul (c : ℝ) (hg : Nice g) : Nice fun x => c * g x := (Bd.const c).mul hg
@[fun_prop] lemma Nice.zero : Nice fun _ => 0 := ⟨continuous_const, fun _ => ⟨0, by simp⟩⟩
@[fun_prop] lemma Nice.add (hf : Nice f) (hg : Nice g) : Nice fun x => f x + g x := …  -- left out, as it's much like another proof
lemma sum_ind {ι} (P : (Space → ℝ) → Prop) (h0 : P fun _ => 0) (ha : ∀ {f g}, P f → P g → P fun x => f x + g x)
    {s : Finset ι} {f : ι → Space → ℝ} (h : ∀ i ∈ s, P (f i)) : P fun x => ∑ i ∈ s, f i x := by
  rw [← Finset.sum_fn]; /-> ⊢ P (∑ c ∈ s, f c) -/ exact Finset.sum_induction f P (fun _ _ => ha) h0 h
lemma Nice.sum {ι} {s : Finset ι} {f : ι → Space → ℝ} (h : ∀ i ∈ s, Nice (f i)) : Nice fun x => ∑ i ∈ s, f i x :=
  sum_ind Nice .zero .add h
def LC (n : ℕ) (c : ℕ → ℝ) (f : ℕ → Space → ℝ) (x : Space) : ℝ := ∑ i ∈ range n, c i * f i x
lemma Nice.lc {n c} {f : ℕ → Space → ℝ} (h : ∀ i < n, Nice (f i)) : Nice (LC n c f) :=
  .sum fun i hi => (h i (mem_range.1 hi)).cmul _
def wt (x : Space) : ℝ := ((1+‖x‖)^4)⁻¹
lemma wt_pos (x) : 0 < wt x := by unfold wt; positivity
lemma wt_le (x) : wt x ≤ 1 := inv_le_one_of_one_le₀ (one_le_pow₀ (by simp))
lemma wt_int : Integrable wt := …  -- left out, as it's much like another proof
lemma Nice.wt (hf : Nice f) : ∃ C, ∀ x, |f x| ≤ C * wt x := by
  obtain ⟨C,hC⟩ := hf.2 4
  --> C : ℝ;  hC : ∀ (x : Space), (1 + ‖x‖) ^ 4 * |f x| ≤ C
  exact ⟨C, fun x => (le_div_iff₀' (by positivity)).2 (hC x)⟩
lemma Nice.int (hf : Nice f) : Integrable f := by
  obtain ⟨C,hC⟩ := hf.wt
  exact (wt_int.const_mul C).mono' hf.1.aestronglyMeasurable (.of_forall hC)
lemma Nice.cs (hf : Continuous f) (h : HasCompactSupport f) : Nice f := by
  refine ⟨hf, fun n => ?_⟩
  obtain ⟨C,hC⟩ := (show Continuous fun x => (1+‖x‖)^n * |f x| by fun_prop).bounded_above_of_compact_support h.abs.mul_left
  exact ⟨C, fun x => (le_abs_self _).trans (hC x)⟩
lemma Nice.co (hf : Nice f) (k : Fin 3) (c : ℝ) : Nice fun x => (x k - c) * f x := by
  have : Nice fun x => x k * f x := by
    refine ⟨by have := hf.1; fun_prop, fun n => ?_⟩
    --> n : ℕ  ⊢ ∃ C, ∀ (x : Space), (1 + ‖x‖) ^ n * |(fun x => x.ofLp k * f x) x| ≤ C
    obtain ⟨C,hC⟩ := hf.2 (n+1)
    --> C : ℝ;  hC : ∀ (x : Space), (1 + ‖x‖) ^ (n + 1) * |f x| ≤ C
    refine ⟨C, fun x => le_trans ?_ (hC x)⟩
    --> x : Space  ⊢ (1 + ‖x‖) ^ n * |(fun x => x.ofLp k * f x) x| ≤ (1 + ‖x‖) ^ (n + 1) * |f x|
    have : |x k| ≤ ‖x‖ := PiLp.norm_apply_le x k
    rw [abs_mul, pow_succ, mul_assoc]; gcongr; /-> ⊢ |x.ofLp k| ≤ 1 + ‖x‖ -/ linarith
  convert this.add (hf.cmul (-c)) using 2; /-> x✝ : Space  ⊢ (x✝.ofLp k - c) * f x✝ = x✝.ofLp k * f x✝ + -c * f x✝ -/ ring
lemma Nice.cop (hf : Nice f) (k : Fin 3) (c : ℝ) (n : ℕ) : Nice fun x => (x k - c)^n * f x := by
  induction n with
  --> ⊢ Nice fun x => (x.ofLp k - c) ^ 0 * f x
  | zero => simpa
  --> h : Nice fun x => (x.ofLp k - c) ^ n * f x  ⊢ Nice fun x => (x.ofLp k - c) ^ (n + 1) * f x
  | succ n h => convert h.co k c using 2; /-> x✝ : Space  ⊢ (x✝.ofLp k - c) ^ (n + 1) * f x✝ = (x✝.ofLp k - c) * ((x✝.ofLp k - c) ^ n * f x✝) -/ ring
def ip (f g : Space → ℝ) : ℝ := ∫ x, f x * g x
lemma ip_comm (f g) : ip f g = ip g f := by simp [ip, mul_comm]
lemma ip_nn (f) : 0 ≤ ip f f := integral_nonneg fun _ => mul_self_nonneg _
lemma ip_add (hf : Nice f) (hg : Nice g) (hh : Nice h) : ip (fun x => f x + g x) h = ip f h + ip g h := by
  simp only [ip, add_mul]; /-> ⊢ ∫ (x : Space), f x * h x + g x * h x = (∫ (x : Space), f x * h x) + ∫ (x : Space), g x * h x -/ exact integral_add (hf.mul hh).int (hg.mul hh).int
lemma ip_cmul (c : ℝ) : ip (fun x => c * f x) h = c * ip f h := by simp [ip, mul_assoc, integral_const_mul]
lemma ip_sum {ι} {s : Finset ι} {f : ι → Space → ℝ} (hf : ∀ i ∈ s, Nice (f i)) (hh : Nice h) :
    ip (fun x => ∑ i ∈ s, f i x) h = ∑ i ∈ s, ip (f i) h := by
  simp only [ip, sum_mul]; /-> ⊢ ∫ (x : Space), ∑ i ∈ s, f i x * h x = ∑ i ∈ s, ∫ (x : Space), f i x * h x -/ exact integral_finset_sum _ fun i hi => ((hf i hi).mul hh).int
lemma ip_lc {n c} {f : ℕ → Space → ℝ} (hf : ∀ i < n, Nice (f i)) (hh : Nice h) :
    ip (LC n c f) h = ∑ i ∈ range n, c i * ip (f i) h := by
  unfold LC; rw [ip_sum (fun i hi => (hf i (mem_range.1 hi)).cmul _) hh]; /-> ⊢ ∑ i ∈ range n, ip (fun x => c i * f i x) h = ∑ i ∈ range n, c i * ip (f i) h -/ simp only [ip_cmul]
lemma ip_lc' {n c} {f : ℕ → Space → ℝ} (hf : ∀ i < n, Nice (f i)) (hh : Nice h) :
    ip h (LC n c f) = ∑ i ∈ range n, c i * ip h (f i) := by simp only [ip_comm h, ip_lc hf hh]
lemma ip_sq (hf : Nice f) (hg : Nice g) (t : ℝ) :
    ip (fun x => f x + t * g x) (fun x => f x + t * g x) = ip f f + 2*t*ip f g + t^2*ip g g := by
  rw [ip_add hf (hg.cmul t) (hf.add (hg.cmul t)), ip_cmul, ip_comm f, ip_comm g, ip_add hf (hg.cmul t) hf,
    ip_add hf (hg.cmul t) hg, ip_cmul, ip_cmul, ip_comm g f]; /-> ⊢ ip f f + t * ip f g + t * (ip f g + t * ip g g) = ip f f + 2 * t * ip f g + t ^ 2 * ip g g -/ ring
lemma ip_cs (hf : Nice f) (hg : Nice g) : |ip f g| ≤ √(ip f f) * √(ip g g) := by
  rw [← sqrt_mul (ip_nn _)]; apply abs_le_sqrt
  --> ⊢ ip f g ^ 2 ≤ ip f f * ip g g
  have := discrim_le_zero (a := ip g g) (b := 2*ip f g) (c := ip f f) fun t => by
    --> t : ℝ  ⊢ 0 ≤ ip g g * (t * t) + 2 * ip f g * t + ip f f
    linarith [ip_sq hf hg t, ip_nn fun x => f x + t * g x]
  --> this : discrim (ip g g) (2 * ip f g) (ip f f) ≤ 0
  unfold discrim at this; /-> this : (2 * ip f g) ^ 2 - 4 * ip g g * ip f f ≤ 0 -/ linarith
end
lemma sumc {n : ℕ} {f g : ℕ → ℝ} (h : ∀ i < n, f i = g i) : ∑ i ∈ range n, f i = ∑ i ∈ range n, g i :=
  sum_congr rfl fun i hi => h i (mem_range.1 hi)
lemma sumcc {n : ℕ} {c f g : ℕ → ℝ} (h : ∀ i < n, f i = g i) : ∑ i ∈ range n, c i * f i = ∑ i ∈ range n, c i * g i :=
  sumc fun i hi => by rw [h i hi]
lemma suml {n : ℕ} {f g : ℕ → ℝ} (h : ∀ i < n, f i ≤ g i) : ∑ i ∈ range n, f i ≤ ∑ i ∈ range n, g i :=
  sum_le_sum fun i hi => h i (mem_range.1 hi)
def d2 (x c : Space) : ℝ := (x 0 - c 0)^2 + (x 1 - c 1)^2 + (x 2 - c 2)^2
lemma d2_eq (x c) : d2 x c = ‖x-c‖^2 := by simp [d2, EuclideanSpace.norm_sq_eq, Fin.sum_univ_three]
lemma d2_nn (x c) : 0 ≤ d2 x c := by unfold d2; positivity
lemma d2_comm (x c) : d2 x c = d2 c x := by unfold d2; ring
def G (a : ℝ) (c x : Space) : ℝ := exp (-a * d2 x c)
lemma G_pos (a c x) : 0 < G a c x := exp_pos _
@[fun_prop] lemma G_cd (a c) {n} : ContDiff ℝ n (G a c) := by unfold G d2; /-> ⊢ ContDiff ℝ n fun x => rexp (-a * ((x.ofLp 0 - c.ofLp 0) ^ 2 + (x.ofLp 1 - c.ofLp 1) ^ 2 + (x.ofLp 2 - c.ofLp 2) ^ 2)) -/ fun_prop
@[fun_prop] lemma G_cont (a c) : Continuous (G a c) := by unfold G d2; fun_prop
lemma G_le {a} (h : 0 ≤ a) (c x) : G a c x ≤ 1 := exp_le_one_iff.2 (by nlinarith [d2_nn x c])
lemma G_add (a b c x) : G (a+b) c x = G a c x * G b c x := by simp only [G, ← exp_add]; congr 1; ring
lemma G_nice {a} (h : 0 < a) (c) : Nice (G a c) := by
  refine ⟨G_cont a c, fun n => ⟨exp (n*‖c‖ + a*(n/(2*a))^2), fun x => ?_⟩⟩
  --> n : ℕ;  x : Space  ⊢ (1 + ‖x‖) ^ n * |G a c x| ≤ rexp (↑n * ‖c‖ + a * (↑n / (2 * a)) ^ 2)
  have : 1+‖x‖ ≤ exp (‖x-c‖+‖c‖) := by linarith [add_one_le_exp (‖x-c‖+‖c‖), norm_sub_norm_le x c]
  grw [this]
  --> ⊢ rexp (‖x - c‖ + ‖c‖) ^ n * |G a c x| ≤ rexp (↑n * ‖c‖ + a * (↑n / (2 * a)) ^ 2)
  rw [G, abs_exp, ← exp_nat_mul, ← exp_add, exp_le_exp, d2_eq]
  --> ⊢ ↑n * (‖x - c‖ + ‖c‖) + -a * ‖x - c‖ ^ 2 ≤ ↑n * ‖c‖ + a * (↑n / (2 * a)) ^ 2
  have e : (n:ℝ) = 2*a*(n/(2*a)) := by field_simp
  generalize (n:ℝ)/(2*a) = t at *
  --> t : ℝ;  e : ↑n = 2 * a * t  ⊢ ↑n * (‖x - c‖ + ‖c‖) + -a * ‖x - c‖ ^ 2 ≤ ↑n * ‖c‖ + a * t ^ 2
  rw [e]; /-> ⊢ 2 * a * t * (‖x - c‖ + ‖c‖) + -a * ‖x - c‖ ^ 2 ≤ 2 * a * t * ‖c‖ + a * t ^ 2 -/ nlinarith [mul_nonneg h.le (sq_nonneg (‖x-c‖-t))]
def mass (a : ℝ) : ℝ := π/a * √(π/a)
lemma mass_pos {a} (h : 0 < a) : 0 < mass a := by unfold mass; positivity
def ovl (a b d : ℝ) : ℝ := exp (-(a*b/(a+b))*d) * mass (a+b)
def pt (f : ℕ → ℝ) : Space := WithLp.toLp 2 fun k => f k
def mid (a b : ℝ) (c e : Space) : Space := WithLp.toLp 2 fun k => (a * c k + b * e k)/(a+b)
lemma G_mul {a b} (h : 0 < a+b) (c e x) : G a c x * G b e x = exp (-(a*b/(a+b))*d2 c e) * G (a+b) (mid a b c e) x := by
  simp only [G, ← exp_add, d2, mid]; congr 1; field_simp; ring
def mo : ℕ → ℝ → ℝ → ℝ
  | 0, _, _ => 1
  | 1, c, _ => c
  | n+2, c, s => c * mo (n+1) c s + (n+1) * s * mo n c s
lemma mo_int {a : ℝ} (h : 0 < a) (c : ℝ) (n : ℕ) : ∫ x : ℝ, (x+c)^n * exp (-a*x^2) = mo n c (1/(2*a)) * √(π/a) := by
  have I (n : ℕ) : Integrable fun x : ℝ => (x+c)^n * exp (-a*x^2) := by
    simp only [add_pow, sum_mul]
    --> ⊢ Integrable (fun x => ∑ i ∈ range (n + 1), x ^ i * c ^ (n - i) * ↑(n.choose i) * rexp (-a * x ^ 2)) volume
    refine integrable_finset_sum _ fun k _ => ?_
    --> k : ℕ;  x✝ : k ∈ range (n + 1)
    --> ⊢ Integrable (fun x => x ^ k * c ^ (n - k) * ↑(n.choose k) * rexp (-a * x ^ 2)) volume
    refine ((integrable_rpow_mul_exp_neg_mul_sq h (s := k) (by linarith [k.cast_nonneg (α := ℝ)])).mul_const (c^(n-k)*n.choose k)).congr (.of_forall fun x => ?_)
    --> x : ℝ  ⊢ (fun x => x ^ ↑k * rexp (-a * x ^ 2) * (c ^ (n - k) * ↑(n.choose k))) x = … x
    simp only [rpow_natCast]; /-> ⊢ x ^ k * rexp (-a * x ^ 2) * (c ^ (n - k) * ↑(n.choose k)) = … -/ ring
  have R (n : ℕ) : ∫ x : ℝ, (x+c)^(n+1) * exp (-a*x^2) = c * (∫ x : ℝ, (x+c)^n * exp (-a*x^2)) + n*(1/(2*a)) * ∫ x : ℝ, (x+c)^(n-1) * exp (-a*x^2) := by
    have J := ((I n).const_mul c).add ((I (n-1)).const_mul (n*(1/(2*a))))
    --> J : Integrable ((fun x => c * ((x + c) ^ n * rexp (-a * x ^ 2))) + fun x => ↑n * (1 / (2 * a)) * ((x + c) ^ (n - 1) * rexp (-a * x ^ 2))) volume
    have := integral_eq_zero_of_hasDerivAt_of_integrable (fun x => by
      --> x : ℝ
      --> ⊢ HasDerivAt (fun x => 1 / (2 * a) * ((x + c) ^ n * rexp (-a * x ^ 2))) ((((fun x => c * ((x + c) ^ n * rexp (-a * x ^ 2))) + fun x => ↑n * (1 / (2 * a)) * ((x + c) ^ (n - 1) * rexp (-a * x ^ 2))) - fun x => …) x) x
      refine (((((hasDerivAt_id' x).add_const c).fun_pow n).fun_mul (((hasDerivAt_pow 2 x).const_mul (-a)).exp)).const_mul (1/(2*a))).congr_deriv ?_
      --> ⊢ 1 / (2 * a) * (↑n * (x + c) ^ (n - 1) * 1 * rexp (-a * x ^ 2) + (x + c) ^ n * (rexp (-a * x ^ 2) * (-a * (↑2 * x ^ (2 - 1))))) = … x
      simp; field_simp; ring) (J.sub (I (n+1))) ((I n).const_mul (1/(2*a)))
    --> this : ∫ (x : ℝ), (((fun x => c * ((x + c) ^ n * rexp (-a * x ^ 2))) + fun x => ↑n * (1 / (2 * a)) * ((x + c) ^ (n - 1) * rexp (-a * x ^ 2))) - fun x => (x + c) ^ (n + 1) * rexp (-a * x ^ 2)) x = 0
    rw [integral_sub' J (I _), integral_add' ((I _).const_mul _) ((I _).const_mul _), integral_const_mul, integral_const_mul] at this
    --> this : ((c * ∫ (a_1 : ℝ), (a_1 + c) ^ n * rexp (-a * a_1 ^ 2)) + ↑n * (1 / (2 * a)) * ∫ (a_1 : ℝ), (a_1 + c) ^ (n - 1) * rexp (-a * a_1 ^ 2)) - ∫ (a_1 : ℝ), (a_1 + c) ^ (n + 1) * rexp (-a * a_1 ^ 2) = 0
    linarith
  induction n using Nat.twoStepInduction with
  --> ⊢ ∫ (x : ℝ), (x + c) ^ 0 * rexp (-a * x ^ 2) = mo 0 c (1 / (2 * a)) * √(π / a)
  | zero => simpa [mo] using integral_gaussian a
  --> ⊢ ∫ (x : ℝ), (x + c) ^ 1 * rexp (-a * x ^ 2) = mo 1 c (1 / (2 * a)) * √(π / a)
  | one => rw [R 0]; simp only [pow_zero, one_mul, integral_gaussian]; /-> ⊢ c * √(π / a) + ↑0 * (1 / (2 * a)) * ∫ (x : ℝ), (x + c) ^ (0 - 1) * rexp (-a * x ^ 2) = mo 1 c (1 / (2 * a)) * √(π / a) -/ simp [mo]
  --> h1 : ∫ (x : ℝ), (x + c) ^ n * rexp (-a * x ^ 2) = mo n c (1 / (2 * a)) * √(π / a)
  --> h2 : ∫ (x : ℝ), (x + c) ^ (n + 1) * rexp (-a * x ^ 2) = mo (n + 1) c (1 / (2 * a)) * √(π / a)
  --> ⊢ ∫ (x : ℝ), (x + c) ^ (n + 2) * rexp (-a * x ^ 2) = mo (n + 2) c (1 / (2 * a)) * √(π / a)
  | more n h1 h2 => rw [R, Nat.add_sub_cancel, h1, h2, mo]; push_cast; /-> ⊢ c * (mo (n + 1) c (1 / (2 * a)) * √(π / a)) + (↑n + 1) * (1 / (2 * a)) * (mo n c (1 / (2 * a)) * √(π / a)) = (c * mo (n + 1) c (1 / (2 * a)) + (↑n + 1) * (1 / (2 * a)) * mo n c (1 / (2 * a))) * √(π / a) -/ ring
def mon (A : Space) (i j k : ℕ) (x : Space) : ℝ := (x 0 - A 0)^i * (x 1 - A 1)^j * (x 2 - A 2)^k
lemma Nice.mon {f} (hf : Nice f) (A i j k) : Nice fun x => mon A i j k x * f x := by
  simpa only [_root_.mon, mul_assoc] using ((hf.cop 2 (A 2) k).cop 1 (A 1) j).cop 0 (A 0) i
lemma mon_int {a} (h : 0 < a) (A c i j k) : ∫ x, mon A i j k x * G a c x =
    mass a * (mo i (c 0 - A 0) (1/(2*a)) * mo j (c 1 - A 1) (1/(2*a)) * mo k (c 2 - A 2) (1/(2*a))) := by
  rw [← integral_add_right_eq_self _ c, ← (PiLp.volume_preserving_toLp (Fin 3)).integral_comp (MeasurableEquiv.toLp 2 _).measurableEmbedding]
  --> ⊢ ∫ (x : Fin 3 → ℝ), mon A i j k (WithLp.toLp 2 x + c) * G a c (WithLp.toLp 2 x + c) ∂volume = …
  have := integral_fintype_prod_volume_eq_prod (fun (l : Fin 3) (x : ℝ) => (x+(c l - A l))^(![i,j,k] l) * exp (-a*x^2))
  --> this : ∫ (x : Fin 3 → ℝ), ∏ i_1, (x i_1 + (c.ofLp i_1 - A.ofLp i_1)) ^ ![i, j, k] i_1 * rexp (-a * x i_1 ^ 2) = ∏ i_1, ∫ (x : ℝ), (x + (c.ofLp i_1 - A.ofLp i_1)) ^ ![i, j, k] i_1 * rexp (-a * x ^ 2)
  simp only [mo_int h, Fin.prod_univ_three] at this
  refine Eq.trans ?_ (this.trans ?_)
  --> ⊢ … = ∫ (x : Fin 3 → ℝ), (x 0 + (c.ofLp 0 - A.ofLp 0)) ^ ![i, j, k] 0 * rexp (-a * x 0 ^ 2) * ((x 1 + (c.ofLp 1 - A.ofLp 1)) ^ ![i, j, k] 1 * rexp (-a * x 1 ^ 2)) * ((x 2 + (c.ofLp 2 - A.ofLp 2)) ^ ![i, j, k] 2 * rexp (-a * x 2 ^ 2))
  · congr 1; ext x; simp [mon, G, d2, mul_add, exp_add, add_sub_assoc]; /-> x : Fin 3 → ℝ  ⊢ (x 0 + (c.ofLp 0 - A.ofLp 0)) ^ i * (x 1 + (c.ofLp 1 - A.ofLp 1)) ^ j * (x 2 + (c.ofLp 2 - A.ofLp 2)) ^ k * (rexp (-(a * x 0 ^ 2)) * rexp (-(a * x 1 ^ 2)) * rexp (-(a * x 2 ^ 2))) = (x 0 + (c.ofLp 0 - A.ofLp 0)) ^ i * rexp (-(a * x 0 ^ 2)) * ((x 1 + (c.ofLp 1 - A.ofLp 1)) ^ j * rexp (-(a * x 1 ^ 2))) * ((x 2 + (c.ofLp 2 - A.ofLp 2)) ^ k * rexp (-(a * x 2 ^ 2))) -/ ring
  --> ⊢ mo (![i, j, k] 0) (c.ofLp 0 - A.ofLp 0) (1 / (2 * a)) * √(π / a) * (mo (![i, j, k] 1) (c.ofLp 1 - A.ofLp 1) (1 / (2 * a)) * √(π / a)) * (mo (![i, j, k] 2) (c.ofLp 2 - A.ofLp 2) (1 / (2 * a)) * √(π / a)) = …
  · have e : mass a = √(π/a)*√(π/a)*√(π/a) := by rw [mul_self_sqrt (by positivity)]; /-> ⊢ mass a = π / a * √(π / a) -/ rfl
    rw [e]; simp only [Matrix.cons_val]; /-> ⊢ … * √(π / a) * (… * √(π / a)) * (… * √(π / a)) = √(π / a) * √(π / a) * √(π / a) * (mo i (c.ofLp 0 - A.ofLp 0) (1 / (2 * a)) * mo j (c.ofLp 1 - A.ofLp 1) (1 / (2 * a)) * mo k (c.ofLp 2 - A.ofLp 2) (1 / (2 * a))) -/ ring
lemma G_int {a} (h : 0 < a) (c) : ∫ x, G a c x = mass a := by simpa [mon, mo] using mon_int h c c 0 0 0
lemma ip_G {a b} (h : 0 < a+b) (c e) : ip (G a c) (G b e) = ovl a b (d2 c e) := by
  simp only [ip, G_mul h, integral_const_mul, G_int h, ovl]
def pd (k : Fin 3) (f : Space → ℝ) (x : Space) : ℝ := fderiv ℝ f x (EuclideanSpace.single k 1)
structure Sm (f : Space → ℝ) : Prop where
  c : ContDiff ℝ (⊤ : ℕ∞) f
  n : Nice f
  p : ∀ k, Nice (pd k f)
lemma Sm.d {f} (h : Sm f) : Differentiable ℝ f := h.c.differentiable (by simp)
def DD (f g : Space → ℝ) : ℝ := ∑ k, ip (pd k f) (pd k g)
section
variable {f g : Space → ℝ}
lemma pd_add (hf : Differentiable ℝ f) (hg : Differentiable ℝ g) (k) : pd k (fun x => f x + g x) = fun x => pd k f x + pd k g x := by
  ext x; simp [pd, fderiv_fun_add (hf x) (hg x)]
lemma pd_mul (hf : Differentiable ℝ f) (hg : Differentiable ℝ g) (k) : pd k (fun x => f x * g x) = fun x => f x * pd k g x + g x * pd k f x := by
  ext x; simp [pd, fderiv_fun_mul (hf x) (hg x)]
lemma pd_cmul (hg : Differentiable ℝ g) (c : ℝ) (k) : pd k (fun x => c * g x) = fun x => c * pd k g x := by
  ext x; simp [pd, fderiv_const_mul (hg x)]
lemma pd_co (k) (c : ℝ) (x) : pd k (fun x => x k - c) x = 1 := by
  have := ((EuclideanSpace.proj (𝕜 := ℝ) k).hasFDerivAt (x := x)).sub_const c
  unfold pd; erw [this.fderiv]; simp
lemma pd_rad {F : ℝ → ℝ} {F' x c} (h : HasDerivAt F F' (d2 x c)) (k) : pd k (fun x => F (d2 x c)) x = 2*(x k - c k)*F' := by
  simp only [d2_eq] at *
  --> h : HasDerivAt F F' (‖x - c‖ ^ 2)
  --> ⊢ pd k (fun x => F (‖x - c‖ ^ 2)) x = 2 * (x.ofLp k - c.ofLp k) * F'
  have := h.comp_hasFDerivAt x ((hasFDerivAt_id x).sub_const c).norm_sq
  --> this : HasFDerivAt (F ∘ fun x => ‖id x - c‖ ^ 2) (F' • 2 • (innerSL ℝ) (id x - c) ∘SL ContinuousLinearMap.id ℝ Space) x
  unfold pd; erw [this.fderiv]; simp [EuclideanSpace.inner_single_right]; /-> ⊢ F' * (2 * (x.ofLp k - c.ofLp k)) = 2 * (x.ofLp k - c.ofLp k) * F' -/ ring
lemma pd_G (a c k) : pd k (G a c) = fun x => (-2*a) * ((x k - c k) * G a c x) := by
  ext x; unfold G; rw [pd_rad ((hasDerivAt_id' _).const_mul (-a)).exp]; /-> x : Space  ⊢ 2 * (x.ofLp k - c.ofLp k) * (rexp (-a * d2 x c) * (-a * 1)) = -2 * a * ((x.ofLp k - c.ofLp k) * rexp (-a * d2 x c)) -/ ring
lemma G_sm {a} (h : 0 < a) (c) : Sm (G a c) := ⟨G_cd a c, G_nice h c, fun k => by rw [pd_G]; /-> ⊢ Nice fun x => -2 * a * ((x.ofLp k - c.ofLp k) * G a c x) -/ exact ((G_nice h c).co _ _).cmul _⟩
lemma Sm.add (hf : Sm f) (hg : Sm g) : Sm fun x => f x + g x :=
  ⟨hf.c.add hg.c, hf.n.add hg.n, fun k => by rw [pd_add hf.d hg.d]; /-> ⊢ Nice fun x => pd k f x + pd k g x -/ exact (hf.p k).add (hg.p k)⟩
lemma Sm.cmul (c : ℝ) (hg : Sm g) : Sm fun x => c * g x :=
  ⟨contDiff_const.mul hg.c, hg.n.cmul c, fun k => by rw [pd_cmul hg.d]; /-> ⊢ Nice fun x => c * pd k g x -/ exact (hg.p k).cmul c⟩
lemma Sm.co (hg : Sm g) (k) (c : ℝ) : Nice (pd k fun x => (x k - c) * g x) := by
  rw [pd_mul (by fun_prop) hg.d]; simp only [pd_co, mul_one]; /-> ⊢ Nice fun x => (x.ofLp k - c) * pd k g x + g x -/ exact ((hg.p k).co _ _).add hg.n
lemma Sm.cs (hf : ContDiff ℝ (⊤ : ℕ∞) f) (h : HasCompactSupport f) : Sm f :=
  ⟨hf, .cs hf.continuous h, fun k => .cs ((hf.continuous_fderiv (by simp)).clm_apply continuous_const) (h.fderiv_apply ℝ _)⟩
lemma ibp (k) (hf : Differentiable ℝ f) (h1 : Bd f) (h2 : Bd (pd k f)) (hg : Sm g) : ip f (pd k g) = - ip (pd k f) g :=
  integral_mul_fderiv_eq_neg_fderiv_mul_of_integrable (h2.mul hg.n).int (h1.mul (hg.p k)).int (h1.mul hg.n).int (fun x _ => hf x) (fun x _ => hg.d x)
lemma DD_sq (hf : Sm f) (hg : Sm g) (t : ℝ) :
    DD (fun x => f x + t * g x) (fun x => f x + t * g x) = DD f f + 2*t*DD f g + t^2*DD g g := by
  simp only [DD, pd_add hf.d (hg.cmul t).d, pd_cmul hg.d, ip_sq (hf.p _) (hg.p _), sum_add_distrib, mul_sum]
lemma DD_comm (f g) : DD f g = DD g f := by simp only [DD, ip_comm]
lemma DD_lc {n c} {f : ℕ → Space → ℝ} (hf : ∀ i < n, Sm (f i)) (hg : Sm g) : DD (LC n c f) g = ∑ i ∈ range n, c i * DD (f i) g := by
  have this (k) : pd k (LC n c f) = LC n c fun i => pd k (f i) := by
    ext x; unfold LC; rw [pd, fderiv_fun_sum fun i hi => ((hf i (mem_range.1 hi)).cmul _).d x, ContinuousLinearMap.sum_apply]
    --> x : Space
    --> ⊢ ∑ i ∈ range n, (fderiv ℝ (fun x => c i * f i x) x) (EuclideanSpace.single k 1) = ∑ i ∈ range n, c i * (fun i => pd k (f i)) i x
    exact sumc fun i hi => congrFun (pd_cmul (hf i hi).d _ k) x
  simp only [DD, this, ip_lc (fun i hi => (hf i hi).p _) (hg.p _), mul_sum]; /-> ⊢ ∑ x, ∑ i ∈ range n, c i * ip (pd x (f i)) (pd x g) = ∑ i ∈ range n, ∑ i_1, c i * ip (pd i_1 (f i)) (pd i_1 g) -/ exact sum_comm
inductive GS : (Space → ℝ) → Prop
  | g {a} (h : 0 < a) (c) : GS (G a c)
  | add {u v} : GS u → GS v → GS fun x => u x + v x
  | cmul (c : ℝ) {u} : GS u → GS fun x => c * u x
lemma GS.zero : GS fun _ => 0 := by simpa using (GS.g one_pos 0).cmul 0
lemma GS.lc {n c} {f : ℕ → Space → ℝ} (h : ∀ i < n, GS (f i)) : GS (LC n c f) :=
  sum_ind GS .zero .add fun i hi => (h i (mem_range.1 hi)).cmul _
lemma GS.sm (h : GS f) : Sm f := by
  induction h with
  --> a✝ : ℝ;  h : 0 < a✝;  c : Space  ⊢ Sm (G a✝ c)
  | g h c => exact G_sm h c
  --> a✝¹ : GS u✝;  a✝ : GS v✝;  a : Sm u✝;  b : Sm v✝  ⊢ Sm fun x => u✝ x + v✝ x
  | add _ _ a b => exact a.add b
  --> c : ℝ;  a✝ : GS u✝;  a : Sm u✝  ⊢ Sm fun x => c * u✝ x
  | cmul c _ a => exact a.cmul c
lemma GS.n (h : GS f) : Nice f := h.sm.n
lemma GS.mul (h : GS f) (hg : GS g) : GS fun x => f x * g x := by
  induction h with
  --> a✝ : ℝ;  h : 0 < a✝;  c : Space  ⊢ GS fun x => G a✝ c x * g x
  | g h c => induction hg with
    --> h : 0 < a✝¹;  h' : 0 < a✝;  e : Space  ⊢ GS fun x => G a✝¹ c x * G a✝ e x
    | g h' e => simp only [G_mul (add_pos h h')]; /-> ⊢ GS fun x => rexp (-(a✝¹ * a✝ / (a✝¹ + a✝)) * d2 c e) * G (a✝¹ + a✝) (mid a✝¹ a✝ c e) x -/ exact (GS.g (add_pos h h') _).cmul _
    --> h : 0 < a✝²;  a✝¹ : GS u✝;  a✝ : GS v✝;  a : GS fun x => G a✝² c x * u✝ x
    --> b : GS fun x => G a✝² c x * v✝ x  ⊢ GS fun x => G a✝² c x * (fun x => u✝ x + v✝ x) x
    | add _ _ a b => simpa only [mul_add] using a.add b
    --> h : 0 < a✝¹;  c : ℝ;  a✝ : GS u✝;  a : GS fun x => G a✝¹ c✝ x * u✝ x
    --> ⊢ GS fun x => G a✝¹ c✝ x * (fun x => c * u✝ x) x
    | cmul c _ a => convert a.cmul c using 2; /-> ⊢ G a✝¹ c✝ x✝ * (fun x => c * u✝ x) x✝ = c * (G a✝¹ c✝ x✝ * u✝ x✝) -/ ring
  --> a✝¹ : GS u✝;  a✝ : GS v✝;  a : GS fun x => u✝ x * g x;  b : GS fun x => v✝ x * g x
  --> ⊢ GS fun x => (fun x => u✝ x + v✝ x) x * g x
  | add _ _ a b => simpa only [add_mul] using a.add b
  --> c : ℝ;  a✝ : GS u✝;  a : GS fun x => u✝ x * g x  ⊢ GS fun x => (fun x => c * u✝ x) x * g x
  | cmul c _ a => simpa only [mul_assoc] using a.cmul c
end
def HI {α} [MeasureSpace α] (f : α → ℝ) (v : ℝ) : Prop := Integrable f ∧ ∫ x, f x = v
section
variable {α} [MeasureSpace α] {f g : α → ℝ} {u v : ℝ}
lemma HI.add (h : HI f u) (k : HI g v) : HI (fun x => f x + g x) (u+v) := ⟨h.1.add k.1, by rw [integral_add h.1 k.1, h.2, k.2]⟩
lemma HI.cmul (c : ℝ) (h : HI f u) : HI (fun x => c * f x) (c*u) := ⟨h.1.const_mul c, by rw [integral_const_mul, h.2]⟩
lemma HI.sum {ι} (s : Finset ι) {f : ι → α → ℝ} {v : ι → ℝ} (h : ∀ i ∈ s, HI (f i) (v i)) : HI (fun x => ∑ i ∈ s, f i x) (∑ i ∈ s, v i) := …  -- left out, as it's much like another proof
lemma HI.lc (n : ℕ) (c : ℕ → ℝ) {f : ℕ → α → ℝ} {v : ℕ → ℝ} (h : ∀ i < n, HI (f i) (v i)) : HI (fun x => ∑ i ∈ range n, c i * f i x) (∑ i ∈ range n, c i * v i) :=
  .sum _ fun i hi => (h i (mem_range.1 hi)).cmul _
lemma HI.cg (h : HI f u) (a : ∀ x, g x = f x) (b : v = u) : HI g v := by rwa [funext a, b]
lemma HI.le (h : HI f u) (k : HI g v) (a : ∀ᵐ x, f x ≤ g x) : u ≤ v := by rw [← h.2, ← k.2]; exact integral_mono_ae h.1 k.1 a
lemma HI.of (h : Integrable f) : HI f (∫ x, f x) := ⟨h, rfl⟩
end
lemma Nice.hi {f g} (hf : Nice f) (hg : Nice g) : HI (fun x => f x * g x) (ip f g) := ⟨(hf.mul hg).int, rfl⟩
end
end
section
open MeasureTheory Real Finset Filter Topology
noncomputable section
def hk (s d : ℝ) : ℝ := exp (-d/s) / (π*√π*(s*√s))
def hK (s d : ℝ) : ℝ := 2/(π*√π) * ∫ u in (0:ℝ)..(√s)⁻¹, exp (-d*u^2)
def heat (s : ℝ) (c x : Space) : ℝ := hk s (d2 x c)
lemma hk_pos {s} (h : 0 < s) (d) : 0 < hk s d := by unfold hk; positivity
lemma hK_der {s} (h : 0 < s) (d) : HasDerivAt (fun s => hK s d) (-hk s d) s := by
  have q := sqrt_pos.2 h
  --> q : 0 < √s
  have := (((show Continuous fun u : ℝ => exp (-d*u^2) by fun_prop).integral_hasStrictDerivAt 0 _).hasDerivAt.comp s ((hasDerivAt_sqrt h.ne').fun_inv q.ne')).const_mul (2/(π*√π))
  --> this : HasDerivAt (fun y => 2 / (π * √π) * ((fun u => ∫ (x : ℝ) in 0..u, rexp (-d * x ^ 2)) ∘ fun i => (√i)⁻¹) y) (2 / (π * √π) * (rexp (-d * (√s)⁻¹ ^ 2) * (-(1 / (2 * √s)) / √s ^ 2))) s
  refine this.congr_deriv ?_
  --> ⊢ 2 / (π * √π) * (rexp (-d * (√s)⁻¹ ^ 2) * (-(1 / (2 * √s)) / √s ^ 2)) = -hk s d
  simp only [hk, inv_pow, sq_sqrt h.le]; /-> ⊢ 2 / (π * √π) * (rexp (-d * s⁻¹) * (-(1 / (2 * √s)) / s)) = -(rexp (-d / s) / (π * √π * (s * √s))) -/ field_simp
lemma hK_lim (d) : Tendsto (fun s => hK s d) atTop (𝓝 0) := by
  have := (((show Continuous fun u : ℝ => exp (-d*u^2) by fun_prop).integral_hasStrictDerivAt 0 0).hasDerivAt.continuousAt.tendsto.comp (tendsto_inv_atTop_zero.comp tendsto_sqrt_atTop)).const_mul (2/(π*√π))
  simpa [hK] using this
lemma hk_der {s} (h : 0 < s) (d) : HasDerivAt (fun s => hk s d) ((d/s^2-3/(2*s))*hk s d) s := by
  have q := sqrt_pos.2 h
  --> q : 0 < √s
  refine ((((hasDerivAt_const s (-d)).fun_div (hasDerivAt_id' s) h.ne').exp).fun_div (((hasDerivAt_id' s).fun_mul (hasDerivAt_sqrt h.ne')).const_mul (π*√π)) (by positivity)).congr_deriv ?_
  --> ⊢ (rexp (-d / s) * ((0 * s - -d * 1) / s ^ 2) * (π * √π * (s * √s)) - rexp (-d / s) * (π * √π * (1 * √s + s * (1 / (2 * √s))))) / (π * √π * (s * √s)) ^ 2 = (d / s ^ 2 - 3 / (2 * s)) * hk s d
  unfold hk; generalize exp (-d/s) = e
  --> e : ℝ
  --> ⊢ (e * ((0 * s - -d * 1) / s ^ 2) * (π * √π * (s * √s)) - e * …) / (π * √π * (s * √s)) ^ 2 = (d / s ^ 2 - 3 / (2 * s)) * (e / (π * √π * (s * √s)))
  obtain ⟨t,ht,rfl⟩ : ∃ t, 0 < t ∧ s = t^2 := ⟨_, q, (sq_sqrt h.le).symm⟩
  --> ⊢ (e * ((0 * t ^ 2 - -d * 1) / (t ^ 2) ^ 2) * (π * √π * (t ^ 2 * √(t ^ 2))) - e * (π * √π * (1 * √(t ^ 2) + t ^ 2 * (1 / (2 * √(t ^ 2)))))) / (π * √π * (t ^ 2 * √(t ^ 2))) ^ 2 = (d / (t ^ 2) ^ 2 - 3 / (2 * t ^ 2)) * (e / (π * √π * (t ^ 2 * √(t ^ 2))))
  rw [sqrt_sq ht.le]; field_simp; /-> ⊢ e * ((0 * t ^ 2 - -d) * 2 - t ^ 2 * (2 + 1)) = e * (d * 2 - t ^ 2 * 3) -/ ring
lemma heat_eq (s c) : heat s c = fun x => (π*√π*(s*√s))⁻¹ * G s⁻¹ c x := by
  ext x; simp only [heat, hk, G]; rw [div_eq_inv_mul]; congr 2; /-> x : Space  ⊢ -d2 x c / s = -s⁻¹ * d2 x c -/ ring
lemma heat_gs {s} (h : 0 < s) (c) : GS (heat s c) := by rw [heat_eq]; /-> ⊢ GS fun x => (π * √π * (s * √s))⁻¹ * G s⁻¹ c x -/ exact (GS.g (inv_pos.2 h) c).cmul _
lemma mass_inv {s} (h : 0 < s) : mass s⁻¹ = π*√π*(s*√s) := by simp [mass, sqrt_mul pi_pos.le]; /-> ⊢ π * s * (√π * √s) = π * √π * (s * √s) -/ ring
lemma G_heat {a} (h : 0 < a) (c) : G a c = fun x => mass a * heat a⁻¹ c x := by
  rw [heat_eq, ← mass_inv (inv_pos.2 h)]; /-> ⊢ G a c = fun x => mass a * (fun x => (mass a⁻¹⁻¹)⁻¹ * G a⁻¹⁻¹ c x) x -/ simp [(mass_pos h).ne']
lemma ip_heat {s t} (hs : 0 < s) (ht : 0 < t) (c e) : ip (heat s c) (heat t e) = hk (s+t) (d2 c e) := by
  rw [heat_eq, heat_eq, ip_cmul, ip_comm, ip_cmul, ip_comm, ip_G (by positivity), ovl, hk,
    show -(s⁻¹*t⁻¹/(s⁻¹+t⁻¹))*d2 c e = -d2 c e/(s+t) by field_simp; /-> ⊢ -(d2 c e * (s + t)) = -((t + s) * d2 c e) -/ ring,
    show s⁻¹+t⁻¹ = (s*t/(s+t))⁻¹ by field_simp; ring, mass_inv (by positivity), sqrt_div (by positivity), sqrt_mul hs.le]
  --> ⊢ (π * √π * (s * √s))⁻¹ * ((π * √π * (t * √t))⁻¹ * (rexp (-d2 c e / (s + t)) * (π * √π * (s * t / (s + t) * (√s * √t / √(s + t)))))) = rexp (-d2 c e / (s + t)) / (π * √π * ((s + t) * √(s + t)))
  field_simp
lemma hk_int0 {r : ℝ} (h : 0 < r) : ∫ u in Set.Ioi 0, hk u (r^2) = 1/(π*r) := by
  rw [← integral_comp_rpow_Ioi _ (p := -2) (by norm_num), setIntegral_congr_fun measurableSet_Ioi (g := fun x => 2/(π*√π) * exp (-r^2*x^2))]
  --> ⊢ ∫ (x : ℝ) in Set.Ioi 0, 2 / (π * √π) * rexp (-r ^ 2 * x ^ 2) ∂volume = 1 / (π * r)
  · rw [integral_const_mul, integral_gaussian_Ioi, sqrt_div pi_pos.le, sqrt_sq h.le]; /-> ⊢ 2 / (π * √π) * (√π / r / 2) = 1 / (π * r) -/ field_simp
  --> ⊢ Set.EqOn (fun x => (|(-2)| * x ^ (-2 - 1)) • hk (x ^ (-2)) (r ^ 2)) (fun x => 2 / (π * √π) * rexp (-r ^ 2 * x ^ 2)) (Set.Ioi 0)
  · intro x (hx : 0 < x)
    --> x : ℝ;  hx : 0 < x
    --> ⊢ (fun x => (|(-2)| * x ^ (-2 - 1)) • hk (x ^ (-2)) (r ^ 2)) x = (fun x => 2 / (π * √π) * rexp (-r ^ 2 * x ^ 2)) x
    norm_num [hk, rpow_neg hx.le, sqrt_sq hx.le, zpow_ofNat]; /-> ⊢ 2 * (x ^ 3)⁻¹ * (rexp (-(r ^ 2 * x ^ 2)) / (π * √π * ((x ^ 2)⁻¹ * x⁻¹))) = 2 / (π * √π) * rexp (-(r ^ 2 * x ^ 2)) -/ field_simp
lemma coul_gen {α} [MeasureSpace α] [SFinite (volume : Measure α)] (ρ r : α → ℝ) (m1 : Measurable ρ) (m2 : Measurable r)
    (h0 : ∀ x, 0 ≤ ρ x) (hr : ∀ᵐ x, 0 < r x) {s d} (hs : 0 < s) (h : ∀ u > 0, ∫ x, ρ x * hk u (r x^2) = hk (s+u) d) :
    HI (fun x => ρ x / r x) (π * hK s d) := by
  have D : ∀ u ∈ Set.Ici (0:ℝ), HasDerivAt (fun u => -hK (s+u) d) (hk (s+u) d) u := fun u (hu : 0 ≤ u) => by
    --> u : ℝ;  hu : 0 ≤ u  ⊢ HasDerivAt (fun u => -hK (s + u) d) (hk (s + u) d) u
    simpa using ((hK_der (show 0 < s+u by linarith) d).comp_const_add s u).fun_neg
  have P : ∀ u ∈ Set.Ioi (0:ℝ), 0 ≤ hk (s+u) d := fun u hu => (hk_pos (add_pos hs hu) d).le
  have L := ((hK_lim d).comp (tendsto_atTop_add_const_left _ s tendsto_id)).neg
  --> L : Tendsto (fun x => -((fun s => hK s d) ∘ fun x => s + id x) x) atTop (𝓝 (-0))
  have I : Integrable (Function.uncurry fun u x => ρ x * hk u (r x^2)) ((volume.restrict (Set.Ioi 0)).prod volume) := by
    rw [integrable_prod_iff (Measurable.aestronglyMeasurable (by unfold Function.uncurry hk; /-> ⊢ Measurable fun a => (fun u x => ρ x * (rexp (-r x ^ 2 / u) / (π * √π * (u * √u)))) a.1 a.2 -/ fun_prop))]
    --> ⊢ (∀ᵐ (x : ℝ) ∂volume.restrict (Set.Ioi 0), Integrable (fun y => Function.uncurry (fun u x => ρ x * hk u (r x ^ 2)) (x, y)) volume) ∧ Integrable (fun x => ∫ (y : α), ‖Function.uncurry (fun u x => ρ x * hk u (r x ^ 2)) (x, y)‖) (volume.restrict (Set.Ioi 0))
    constructor
    --> ⊢ ∀ᵐ (x : ℝ) ∂volume.restrict (Set.Ioi 0), …
    · filter_upwards [ae_restrict_mem measurableSet_Ioi] with u hu
      --> u : ℝ;  hu : u ∈ Set.Ioi 0
      --> ⊢ Integrable (fun y => Function.uncurry (fun u x => ρ x * hk u (r x ^ 2)) (u, y)) volume
      exact .of_integral_ne_zero ((h u hu).trans_ne (hk_pos (add_pos hs hu) d).ne')
    --> ⊢ Integrable (fun x => ∫ (y : α), ‖Function.uncurry (fun u x => ρ x * hk u (r x ^ 2)) (x, y)‖) (volume.restrict (Set.Ioi 0))
    · refine (integrableOn_Ioi_deriv_of_nonneg' D P L).congr_fun (fun u hu => ?_) measurableSet_Ioi
      --> u : ℝ;  hu : u ∈ Set.Ioi 0
      --> ⊢ (fun x => hk (s + x) d) u = ∫ (y : α), ‖Function.uncurry (fun u x => ρ x * hk u (r x ^ 2)) (u, y)‖
      refine (h u hu).symm.trans ?_; congr 1; ext x
      --> x : α  ⊢ ρ x * hk u (r x ^ 2) = ‖Function.uncurry (fun u x => ρ x * hk u (r x ^ 2)) (u, x)‖
      exact (norm_of_nonneg (mul_nonneg (h0 x) (hk_pos hu _).le)).symm
  have E : (fun x => π * ∫ u in Set.Ioi 0, ρ x * hk u (r x^2)) =ᵐ[volume] fun x => ρ x / r x := by
    filter_upwards [hr] with x hx; rw [integral_const_mul, hk_int0 hx]; /-> x : α;  hx : 0 < r x  ⊢ π * (ρ x * (1 / (π * r x))) = ρ x / r x -/ field_simp
  refine ⟨(I.integral_prod_right.const_mul π).congr E, ?_⟩
  --> ⊢ ∫ (x : α), (fun x => ρ x / r x) x = π * hK s d
  rw [← integral_congr_ae E, integral_const_mul, ← integral_integral_swap I, setIntegral_congr_fun measurableSet_Ioi h,
    integral_Ioi_of_hasDerivAt_of_nonneg' D P L]; /-> ⊢ π * (-0 - -hK (s + 0) d) = π * hK s d -/ simp
def Co (f g : Space → ℝ) : ℝ := ∫ p : Space × Space, f p.1 * g p.2 / ‖p.1-p.2‖
def Nu (A : Space) (f : Space → ℝ) : ℝ := ∫ x, f x / ‖x-A‖
lemma ae_nz (A : Space) : ∀ᵐ x : Space, 0 < ‖x-A‖ := by
  filter_upwards [(volume : Measure Space).ae_ne A] with x hx; simpa [sub_eq_zero]
lemma Nu_heat {s} (hs : 0 < s) (c A) : HI (fun x => heat s c x / ‖x-A‖) (π * hK s (d2 c A)) :=
  coul_gen _ _ (heat_gs hs c).n.1.measurable (by fun_prop) (fun _ => (hk_pos hs _).le) (ae_nz A) hs fun u hu => by
    --> ⊢ ∫ (x : Space), heat s c x * hk u (‖x - A‖ ^ 2) = hk (s + u) (d2 c A)
    simp only [← d2_eq]; /-> ⊢ ∫ (x : Space), heat s c x * hk u (d2 x A) = hk (s + u) (d2 c A) -/ exact ip_heat hs hu c A
lemma Co_heat {s t} (hs : 0 < s) (ht : 0 < t) (c e) :
    HI (fun p : Space × Space => heat s c p.1 * heat t e p.2 / ‖p.1-p.2‖) (π * hK (s+t) (d2 c e)) := by
  refine coul_gen (fun p : Space × Space => heat s c p.1 * heat t e p.2) _ (by unfold heat hk d2; fun_prop) (by fun_prop) (fun _ => (mul_pos (hk_pos hs _) (hk_pos ht _)).le) ?_ (add_pos hs ht) fun u hu => ?_
  --> ⊢ ∀ᵐ (x : Space × Space), 0 < ‖x.1 - x.2‖
  · refine (Measure.ae_prod_iff_ae_ae (measurableSet_lt (by fun_prop) (by fun_prop))).2 (.of_forall fun x => ?_)
    --> x : Space  ⊢ ∀ᵐ (y : Space), 0 < ‖(x, y).1 - (x, y).2‖
    simpa only [norm_sub_rev x] using ae_nz x
  --> u : ℝ;  hu : u > 0
  --> ⊢ ∫ (x : Space × Space), heat s c x.1 * heat t e x.2 * hk u (‖x.1 - x.2‖ ^ 2) = hk (s + t + u) (d2 c e)
  · rw [Measure.volume_eq_prod, integral_prod]
    --> ⊢ ∫ (x : Space) (y : Space), heat s c (x, y).1 * heat t e (x, y).2 * hk u (‖(x, y).1 - (x, y).2‖ ^ 2) = hk (s + t + u) (d2 c e)
    · have this (x) : ∫ y, heat t e y * hk u (‖x-y‖^2) = heat (t+u) e x := by
        simp only [norm_sub_rev x, ← d2_eq]; rw [heat, d2_comm]; /-> ⊢ ∫ (y : Space), heat t e y * hk u (d2 y x) = hk (t + u) (d2 e x) -/ exact ip_heat ht hu e x
      simp only [mul_assoc, integral_const_mul, this, add_assoc]; /-> ⊢ ∫ (x : Space), heat s c x * heat (t + u) e x = hk (s + (t + u)) (d2 c e) -/ exact ip_heat hs (add_pos ht hu) c e
    --> ⊢ Integrable (fun x => heat s c x.1 * heat t e x.2 * hk u (‖x.1 - x.2‖ ^ 2)) (volume.prod volume)
    · refine ((heat_gs hs c).n.int.mul_prod (heat_gs ht e).n.int).mul_bdd (c := hk u 0) (Measurable.aestronglyMeasurable (by unfold hk; fun_prop)) (.of_forall fun p => ?_)
      --> p : Space × Space  ⊢ ‖hk u (‖p.1 - p.2‖ ^ 2)‖ ≤ hk u 0
      rw [norm_of_nonneg (hk_pos hu _).le]; unfold hk; gcongr; /-> ⊢ 0 ≤ ‖p.1 - p.2‖ ^ 2 -/ positivity
lemma GS.rep {f} (h : GS f) : ∃ (ι : Type) (_ : Fintype ι) (w s : ι → ℝ) (c : ι → Space), (∀ i, 0 < s i) ∧ f = fun x => ∑ i, w i * heat (s i) (c i) x := by
  induction h with
  --> a : ℝ;  h : 0 < a;  c : Space
  --> ⊢ ∃ ι x w s c_1, (∀ (i : ι), 0 < s i) ∧ G a c = fun x_1 => ∑ i, w i * heat (s i) (c_1 i) x_1
  | @g a h c => exact ⟨Unit, inferInstance, fun _ => mass a, fun _ => a⁻¹, fun _ => c, by simpa, by simpa using G_heat h c⟩
  | add _ _ a b =>
    --> a✝¹ : GS u✝;  a✝ : GS v✝
    --> a : ∃ ι x w s c, (∀ (i : ι), 0 < s i) ∧ u✝ = fun x_1 => ∑ i, w i * heat (s i) (c i) x_1
    --> b : ∃ ι x w s c, (∀ (i : ι), 0 < s i) ∧ v✝ = fun x_1 => ∑ i, w i * heat (s i) (c i) x_1
    --> ⊢ ∃ ι x w s c, (∀ (i : ι), 0 < s i) ∧ (fun x => u✝ x + v✝ x) = fun x_1 => ∑ i, w i * heat (s i) (c i) x_1
    obtain ⟨ι,_,w,s,c,h,rfl⟩ := a; obtain ⟨κ,_,w',s',c',h',rfl⟩ := b
    --> ι : Type;  w✝¹ : Fintype ι;  w s : ι → ℝ;  c : ι → Space;  h : ∀ (i : ι), 0 < s i
    --> a✝¹ : GS fun x => ∑ i, w i * heat (s i) (c i) x;  κ : Type;  w✝ : Fintype κ;  w' s' : κ → ℝ
    --> c' : κ → Space;  h' : ∀ (i : κ), 0 < s' i;  a✝ : GS fun x => ∑ i, w' i * heat (s' i) (c' i) x
    --> ⊢ ∃ ι_1 x w_1 s_1 c_1, (∀ (i : ι_1), 0 < s_1 i) ∧ (fun x => (fun x => ∑ i, w i * heat (s i) (c i) x) x + (fun x => ∑ i, w' i * heat (s' i) (c' i) x) x) = fun x_1 => ∑ i, w_1 i * heat (s_1 i) (c_1 i) x_1
    exact ⟨ι ⊕ κ, inferInstance, Sum.elim w w', Sum.elim s s', Sum.elim c c', by simp [h,h'], by simp⟩
  | cmul t _ a =>
    --> t : ℝ;  a✝ : GS u✝
    --> a : ∃ ι x w s c, (∀ (i : ι), 0 < s i) ∧ u✝ = fun x_1 => ∑ i, w i * heat (s i) (c i) x_1
    --> ⊢ ∃ ι x w s c, (∀ (i : ι), 0 < s i) ∧ (fun x => t * u✝ x) = fun x_1 => ∑ i, w i * heat (s i) (c i) x_1
    obtain ⟨ι,_,w,s,c,h,rfl⟩ := a
    --> ι : Type;  w✝ : Fintype ι;  w s : ι → ℝ;  c : ι → Space;  h : ∀ (i : ι), 0 < s i
    --> a✝ : GS fun x => ∑ i, w i * heat (s i) (c i) x
    --> ⊢ ∃ ι_1 x w_1 s_1 c_1, (∀ (i : ι_1), 0 < s_1 i) ∧ (fun x => t * (fun x => ∑ i, w i * heat (s i) (c i) x) x) = fun x_1 => ∑ i, w_1 i * heat (s_1 i) (c_1 i) x_1
    exact ⟨ι, inferInstance, fun i => t * w i, s, c, h, by simp [mul_sum, mul_assoc]⟩
lemma GS.nu {f} (hf : GS f) (A) : HI (fun x => f x / ‖x-A‖) (Nu A f) := by
  obtain ⟨ι,_,w,s,c,h,rfl⟩ := hf.rep
  --> ι : Type;  w✝ : Fintype ι;  w s : ι → ℝ;  c : ι → Space;  h : ∀ (i : ι), 0 < s i
  --> hf : GS fun x => ∑ i, w i * heat (s i) (c i) x
  --> ⊢ HI (fun x => (fun x => ∑ i, w i * heat (s i) (c i) x) x / ‖x - A‖) (Nu A fun x => ∑ i, w i * heat (s i) (c i) x)
  refine ⟨?_, rfl⟩; simp only [sum_div, mul_div_assoc]
  --> ⊢ Integrable (fun x => ∑ x_1, w x_1 * (heat (s x_1) (c x_1) x / ‖x - A‖)) volume
  exact (HI.sum _ fun i _ => (Nu_heat (h i) _ _).cmul _).1
lemma Co_rep {ι κ} [Fintype ι] [Fintype κ] (w s : ι → ℝ) (c : ι → Space) (w' s' : κ → ℝ) (c' : κ → Space) (h : ∀ i, 0 < s i) (h' : ∀ i, 0 < s' i) :
    HI (fun p : Space × Space => (∑ i, w i * heat (s i) (c i) p.1) * (∑ i, w' i * heat (s' i) (c' i) p.2) / ‖p.1-p.2‖)
      (∑ i, ∑ j, w i * w' j * (π * hK (s i+s' j) (d2 (c i) (c' j)))) := by
  refine (HI.sum univ fun i _ => HI.sum univ fun j _ => (Co_heat (h i) (h' j) (c i) (c' j)).cmul (w i * w' j)).cg (fun x => ?_) rfl
  --> x : Space × Space
  --> ⊢ ((∑ i, w i * heat (s i) (c i) x.1) * ∑ i, w' i * heat (s' i) (c' i) x.2) / ‖x.1 - x.2‖ = ∑ i, ∑ i_1, w i * w' i_1 * (heat (s i) (c i) x.1 * heat (s' i_1) (c' i_1) x.2 / ‖x.1 - x.2‖)
  simp only [sum_mul_sum, sum_div]; congr! 2; /-> x✝¹ : ι;  a✝¹ : x✝¹ ∈ univ;  x✝ : κ;  a✝ : x✝ ∈ univ  ⊢ w x✝¹ * heat (s x✝¹) (c x✝¹) x.1 * (w' x✝ * heat (s' x✝) (c' x✝) x.2) / ‖x.1 - x.2‖ = w x✝¹ * w' x✝ * (heat (s x✝¹) (c x✝¹) x.1 * heat (s' x✝) (c' x✝) x.2 / ‖x.1 - x.2‖) -/ ring
lemma GS.co {f g} (hf : GS f) (k : GS g) : HI (fun p : Space × Space => f p.1 * g p.2 / ‖p.1-p.2‖) (Co f g) := by
  obtain ⟨ι,_,w,s,c,h,rfl⟩ := hf.rep; obtain ⟨κ,_,w',s',c',h',rfl⟩ := k.rep
  --> ι : Type;  w✝¹ : Fintype ι;  w s : ι → ℝ;  c : ι → Space;  h : ∀ (i : ι), 0 < s i
  --> hf : GS fun x => ∑ i, w i * heat (s i) (c i) x;  κ : Type;  w✝ : Fintype κ;  w' s' : κ → ℝ
  --> c' : κ → Space;  h' : ∀ (i : κ), 0 < s' i;  k : GS fun x => ∑ i, w' i * heat (s' i) (c' i) x
  --> ⊢ HI (fun p => (fun x => ∑ i, w i * heat (s i) (c i) x) p.1 * (fun x => ∑ i, w' i * heat (s' i) (c' i) x) p.2 / ‖p.1 - p.2‖) (Co (fun x => ∑ i, w i * heat (s i) (c i) x) fun x => ∑ i, w' i * heat (s' i) (c' i) x)
  exact ⟨(Co_rep w s c w' s' c' h h').1, rfl⟩
lemma Co_comm (f g) : Co f g = Co g f := by
  unfold Co; rw [Measure.volume_eq_prod, ← integral_prod_swap]; congr 1; ext p; simp [mul_comm, norm_sub_rev]
lemma Co_cmul (c : ℝ) (f g : Space → ℝ) : Co (fun x => c * f x) g = c * Co f g := by
  simp only [Co, mul_assoc, mul_div_assoc, integral_const_mul]
lemma Co_add {f g h} (a : GS f) (b : GS g) (c : GS h) : Co (fun x => f x + g x) h = Co f h + Co g h :=
  (((a.co c).add (b.co c)).cg (fun _ => by ring) rfl).2
lemma Co_lc {n c h} {f : ℕ → Space → ℝ} (a : ∀ i < n, GS (f i)) (b : GS h) : Co (LC n c f) h = ∑ i ∈ range n, c i * Co (f i) h :=
  ((HI.lc n c fun i hi => (a i hi).co b).cg (fun _ => by simp only [LC, mul_div_assoc, sum_mul, mul_assoc, sum_div]) rfl).2
lemma Co_lc' {n c h} {f : ℕ → Space → ℝ} (a : ∀ i < n, GS (f i)) (b : GS h) : Co h (LC n c f) = ∑ i ∈ range n, c i * Co h (f i) := by
  simp only [Co_comm h, Co_lc a b]
lemma Nu_lc {n c A} {f : ℕ → Space → ℝ} (a : ∀ i < n, GS (f i)) : Nu A (LC n c f) = ∑ i ∈ range n, c i * Nu A (f i) :=
  ((HI.lc n c fun i hi => (a i hi).nu A).cg (fun _ => by simp only [LC, mul_div_assoc, sum_div]) rfl).2
def bs (x : ℝ) : ℝ := ∫ t in (0:ℝ)..1, exp (-x*t^2)
def cK (s d : ℝ) : ℝ := 2/√(π*s) * bs (d/s)
lemma hK_eq {s} (h : 0 < s) (d) : π * hK s d = cK s d := by
  have := intervalIntegral.smul_integral_comp_mul_left (a := 0) (b := 1) (fun u => exp (-d*u^2)) (√s)⁻¹
  --> this : (√s)⁻¹ • ∫ (x : ℝ) in 0..1, rexp (-d * ((√s)⁻¹ * x) ^ 2) = ∫ (x : ℝ) in (√s)⁻¹ * 0..(√s)⁻¹ * 1, rexp (-d * x ^ 2)
  simp only [mul_zero, mul_one, mul_pow, inv_pow, sq_sqrt h.le, smul_eq_mul] at this
  --> this : (√s)⁻¹ * ∫ (x : ℝ) in 0..1, rexp (-d * (s⁻¹ * x ^ 2)) = ∫ (x : ℝ) in 0..(√s)⁻¹, rexp (-d * x ^ 2)
  rw [hK, ← this, cK, bs, sqrt_mul pi_pos.le]
  --> ⊢ π * (2 / (π * √π) * ((√s)⁻¹ * ∫ (x : ℝ) in 0..1, rexp (-d * (s⁻¹ * x ^ 2)))) = 2 / (√π * √s) * ∫ (t : ℝ) in 0..1, rexp (-(d / s) * t ^ 2)
  simp only [show ∀ x : ℝ, -d*(s⁻¹*x^2) = -(d/s)*x^2 from fun _ => by ring]
  --> ⊢ π * (2 / (π * √π) * ((√s)⁻¹ * ∫ (x : ℝ) in 0..1, rexp (-(d / s) * x ^ 2))) = 2 / (√π * √s) * ∫ (x : ℝ) in 0..1, rexp (-(d / s) * x ^ 2)
  generalize (∫ t in (0:ℝ)..1, exp (-(d/s)*t^2)) = e; /-> e : ℝ  ⊢ π * (2 / (π * √π) * ((√s)⁻¹ * e)) = 2 / (√π * √s) * e -/ field_simp
lemma Co_G {a b} (ha : 0 < a) (hb : 0 < b) (c e) : Co (G a c) (G b e) = mass a * mass b * cK (1/a+1/b) (d2 c e) := by
  rw [G_heat ha, G_heat hb, Co_cmul, Co_comm, Co_cmul, Co_comm, Co, (Co_heat (inv_pos.2 ha) (inv_pos.2 hb) c e).2, hK_eq (by positivity)]
  --> ⊢ mass a * (mass b * cK (a⁻¹ + b⁻¹) (d2 c e)) = mass a * mass b * cK (1 / a + 1 / b) (d2 c e)
  simp [mul_assoc]
lemma heat_der {s w} (hs : 0 < s) (c) (hw : Sm w) : HasDerivAt (fun s => ip (heat s c) w) (-DD (heat s c) w/4) s := by
  have S := (heat_gs hs c).sm
  --> S : Sm (heat s c)
  have p1 (k) : pd k (heat s c) = fun x => (-2/s) * ((x k - c k) * heat s c x) := by
    rw [heat_eq, pd_cmul (G_sm (inv_pos.2 hs) c).d, pd_G]; ext x; /-> x : Space  ⊢ (π * √π * (s * √s))⁻¹ * (fun x => -2 * s⁻¹ * ((x.ofLp k - c.ofLp k) * G s⁻¹ c x)) x = -2 / s * ((x.ofLp k - c.ofLp k) * (fun x => (π * √π * (s * √s))⁻¹ * G s⁻¹ c x) x) -/ ring
  have Sd := S.d
  --> Sd : Differentiable ℝ (heat s c)
  have n2 (k) : Nice (pd k (pd k (heat s c))) := by rw [p1, pd_cmul (by fun_prop)]; /-> ⊢ Nice fun x => -2 / s * pd k (fun x => (x.ofLp k - c.ofLp k) * heat s c x) x -/ exact (S.co _ _).cmul _
  have E : -DD (heat s c) w/4 = ∫ x, (d2 x c/s^2-3/(2*s))*hk s (d2 x c) * w x := by
    refine (((HI.sum univ fun k _ => (n2 k).hi hw.n).cmul (1/4)).cg (fun x => ?_) ?_).2.symm
    --> x : Space
    --> ⊢ (d2 x c / s ^ 2 - 3 / (2 * s)) * hk s (d2 x c) * w x = 1 / 4 * ∑ i, pd i (pd i (heat s c)) x * w x
    · have this (k) : pd k (pd k (heat s c)) x = (4*(x k - c k)^2/s^2-2/s) * heat s c x := by
        rw [p1, pd_cmul (by fun_prop), pd_mul (by fun_prop) Sd]; simp only [p1, pd_co]; /-> ⊢ -2 / s * ((x.ofLp k - c.ofLp k) * (-2 / s * ((x.ofLp k - c.ofLp k) * heat s c x)) + heat s c x * 1) = … -/ ring
      simp only [this, Fin.sum_univ_three, heat]; generalize hk s _ = e; unfold d2; /-> e : ℝ  ⊢ (((x.ofLp 0 - c.ofLp 0) ^ 2 + (x.ofLp 1 - c.ofLp 1) ^ 2 + (x.ofLp 2 - c.ofLp 2) ^ 2) / s ^ 2 - 3 / (2 * s)) * e * w x = 1 / 4 * ((4 * (x.ofLp 0 - c.ofLp 0) ^ 2 / s ^ 2 - 2 / s) * e * w x + (4 * (x.ofLp 1 - c.ofLp 1) ^ 2 / s ^ 2 - 2 / s) * e * w x + (4 * (x.ofLp 2 - c.ofLp 2) ^ 2 / s ^ 2 - 2 / s) * e * w x) -/ ring
    --> ⊢ -DD (heat s c) w / 4 = 1 / 4 * ∑ i, ip (pd i (pd i (heat s c))) w
    · have this (k) := ibp k (by rw [p1]; fun_prop) (S.p k).bd (n2 k).bd hw
      --> this : ∀ (k : Fin 3), ip (pd k (heat s c)) (pd k w) = -ip (pd k (pd k (heat s c))) w
      simp only [DD, this, sum_neg_distrib]; /-> ⊢ (- -∑ x, ip (pd x (pd x (heat s c))) w) / 4 = 1 / 4 * ∑ x, ip (pd x (pd x (heat s c))) w -/ ring
  rw [E]; have wc := hw.n.1
  --> wc : Continuous w
  --> ⊢ HasDerivAt (fun s => ip (heat s c) w) (∫ (x : Space), (d2 x c / s ^ 2 - 3 / (2 * s)) * hk s (d2 x c) * w x) s
  refine (hasDerivAt_integral_of_dominated_loc_of_deriv_le (F := fun s x => heat s c x * w x) (F' := fun s x => (d2 x c/s^2-3/(2*s))*hk s (d2 x c) * w x)
    (bound := fun x => 3/((s/2)*(π*√π*(s/2*√(s/2)))) * |w x|) (Ioi_mem_nhds (half_lt_self hs))
    (.of_forall fun t => Continuous.aestronglyMeasurable (by unfold heat hk d2; fun_prop)) (S.n.mul hw.n).int
    (Continuous.aestronglyMeasurable (by unfold hk d2; fun_prop)) (.of_forall fun x t (ht : s/2 < t) => ?_) (hw.n.int.abs.const_mul _)
    (.of_forall fun x t (ht : s/2 < t) => (hk_der (by linarith) _).mul_const _)).2
  --> x : Space;  t : ℝ;  ht : s / 2 < t
  --> ⊢ ‖(d2 x c / t ^ 2 - 3 / (2 * t)) * hk t (d2 x c) * w x‖ ≤ 3 / (s / 2 * (π * √π * (s / 2 * √(s / 2)))) * |w x|
  have t0 : 0 < t := by linarith
  rw [norm_eq_abs, abs_mul]; gcongr
  --> ⊢ |(d2 x c / t ^ 2 - 3 / (2 * t)) * hk t (d2 x c)| ≤ 3 / (s / 2 * (π * √π * (s / 2 * √(s / 2))))
  have u0 := div_nonneg (d2_nn x c) t0.le
  --> u0 : 0 ≤ d2 x c / t
  rw [show (d2 x c/t^2-3/(2*t))*hk t (d2 x c) = ((d2 x c/t-3/2)/exp (d2 x c/t))/(t*(π*√π*(t*√t))) by
    rw [hk, neg_div, exp_neg]; field_simp, abs_div, abs_of_pos (a := t*_) (by positivity)]
  --> ⊢ |(d2 x c / t - 3 / 2) / rexp (d2 x c / t)| / (t * (π * √π * (t * √t))) ≤ …
  gcongr
  --> ⊢ |(d2 x c / t - 3 / 2) / rexp (d2 x c / t)| ≤ 3
  rw [abs_div, abs_exp, div_le_iff₀ (exp_pos _), abs_le]
  --> ⊢ -(3 * rexp (d2 x c / t)) ≤ d2 x c / t - 3 / 2 ∧ d2 x c / t - 3 / 2 ≤ 3 * rexp (d2 x c / t)
  constructor <;> linarith [add_one_le_exp (d2 x c/t)]
open Classical in
def toL (f : Space → ℝ) : Lp ℝ 2 (volume : Measure Space) := if h : MemLp f 2 volume then h.toLp f else 0
lemma toL_in {f g} (hf : Nice f) (hg : Nice g) : inner ℝ (toL f) (toL g) = ip f g := by
  have m {f} (hf : Nice f) : MemLp f 2 volume := (memLp_two_iff_integrable_sq hf.1.aestronglyMeasurable).2 (by simpa only [sq] using (hf.mul hf).int)
  rw [toL, toL, dif_pos (m hf), dif_pos (m hg), L2.inner_def]
  --> ⊢ ∫ (a : Space), inner ℝ (↑↑(MemLp.toLp f ⋯) a) (↑↑(MemLp.toLp g ⋯) a) = ip f g
  apply integral_congr_ae; filter_upwards [(m hf).coeFn_toLp, (m hg).coeFn_toLp] with x a b; /-> x : Space;  a : ↑↑(MemLp.toLp f ⋯) x = f x;  b : ↑↑(MemLp.toLp g ⋯) x = g x  ⊢ inner ℝ (↑↑(MemLp.toLp f ⋯) x) (↑↑(MemLp.toLp g ⋯) x) = f x * g x -/ simp [a, b, mul_comm]
lemma dual0 {H} [NormedAddCommGroup H] [InnerProductSpace ℝ H] [CompleteSpace H] (V : (Space → ℝ) → H)
    (hV : ∀ {f g}, Sm f → Sm g → inner ℝ (V f) (V g) = DD f g) {F w} (hF : GS F) (hw : Sm w) : 2 * ip F w ≤ DD w w + Co F F/(4*π) := by
  have K {s t} (hs : 0 < s) (ht : 0 < t) (c) : inner ℝ (V (heat s c)) (V (heat t c)) = 6/(s+t) * hk (s+t) 0 := by
    have := (heat_der hs c (heat_gs ht c).sm).unique (((hk_der (add_pos hs ht) 0).comp_add_const s t).congr_of_eventuallyEq (by
      --> ⊢ (fun s => ip (heat s c) (heat t c)) =ᶠ[𝓝 s] fun x => hk (x + t) 0
      filter_upwards [Ioi_mem_nhds hs] with u hu; rw [ip_heat hu ht]; /-> u : ℝ;  hu : u ∈ Set.Ioi 0  ⊢ hk (u + t) (d2 c c) = hk (u + t) 0 -/ simp [d2]))
    --> this : -DD (heat s c) (heat t c) / 4 = (0 / (s + t) ^ 2 - 3 / (2 * (s + t))) * hk (s + t) 0
    rw [hV (heat_gs hs c).sm (heat_gs ht c).sm, show ∀ a : ℝ, a = _ ↔ -a/4 = -(6/(s+t) * hk (s+t) 0)/4 from fun a => (show a = 6/(s+t) * hk (s+t) 0 ↔ _ by constructor <;> intro <;> linarith), this]
    --> ⊢ (0 / (s + t) ^ 2 - 3 / (2 * (s + t))) * hk (s + t) 0 = -(6 / (s + t) * hk (s + t) 0) / 4
    field_simp; /-> ⊢ (0 * 2 - (s + t) * 3) * hk (s + t) 0 * 4 = -((s + t) * 2 * hk (s + t) 0 * 6) -/ ring
  have C (c) {s} (hs : 0 < s) : ContinuousAt (fun s => V (heat s c)) s := by
    have k : ContinuousAt (fun u => 6/u * hk u 0) (s+s) := (continuousAt_const.div continuousAt_id (add_pos hs hs).ne').mul (hk_der (add_pos hs hs) 0).continuousAt
    have := (((k.tendsto.comp (tendsto_id.add tendsto_id)).sub ((k.tendsto.comp (tendsto_id.add_const s)).const_mul 2)).add_const (6/(s+s) * hk (s+s) 0)).sqrt
    --> this : Tendsto (fun x => √(((fun u => 6 / u * hk u 0) ∘ fun x => id x + id x) x - 2 * ((fun u => 6 / u * hk u 0) ∘ fun x => id x + s) x + 6 / (s + s) * hk (s + s) 0)) (𝓝 s) (𝓝 √(6 / (s + s) * hk (s + s) 0 - 2 * (6 / (s + s) * hk (s + s) 0) + 6 / (s + s) * hk (s + s) 0))
    rw [show ∀ a : ℝ, a-2*a+a = 0 from fun _ => by ring, sqrt_zero] at this
    --> this : Tendsto … (𝓝 s) (𝓝 0)
    refine tendsto_iff_norm_sub_tendsto_zero.2 (this.congr' ?_)
    --> ⊢ (fun x => √(((fun u => 6 / u * hk u 0) ∘ fun x => id x + id x) x - 2 * ((fun u => 6 / u * hk u 0) ∘ fun x => id x + s) x + 6 / (s + s) * hk (s + s) 0)) =ᶠ[𝓝 s] fun e => ‖V (heat e c) - (fun s => V (heat s c)) s‖
    filter_upwards [Ioi_mem_nhds hs] with u hu
    --> u : ℝ;  hu : u ∈ Set.Ioi 0
    --> ⊢ √(… u - 2 * … u + 6 / (s + s) * hk (s + s) 0) = ‖V (heat u c) - V (heat s c)‖
    rw [norm_eq_sqrt_real_inner, real_inner_sub_sub_self, K hu hu, K hu hs, K hs hs]; /-> ⊢ … = √(6 / (u + u) * hk (u + u) 0 - 2 * (6 / (u + s) * hk (u + s) 0) + 6 / (s + s) * hk (s + s) 0) -/ rfl
  let J (s c) (T : ℝ) := ∫ u in s..s+T, V (heat u c)
  have pos {s T u : ℝ} (hs : 0 < s) (hT : 0 < T) (hu : u ∈ Set.uIcc s (s+T)) : 0 < u := lt_of_lt_of_le (lt_min hs (add_pos hs hT)) hu.1
  have JI {s T} (c) (hs : 0 < s) (hT : 0 < T) (v : H) (f : ℝ → ℝ) (h : ∀ u > 0, HasDerivAt f (inner ℝ v (V (heat u c))) u) : inner ℝ v (J s c T) = f (s+T) - f s := by
    have c1 : ContinuousOn (fun s => V (heat s c)) (Set.uIcc s (s+T)) := fun u hu => (C c (pos hs hT hu)).continuousWithinAt
    refine ((innerSL ℝ v).intervalIntegral_comp_comm c1.intervalIntegrable).symm.trans ?_
    --> ⊢ ∫ (x : ℝ) in s..s + T, ((innerSL ℝ) v) (V (heat x c)) = f (s + T) - f s
    exact intervalIntegral.integral_eq_sub_of_hasDerivAt (fun u hu => h u (pos hs hT hu)) (continuousOn_const.inner c1).intervalIntegrable
  have J1 {s T w} (c) (hs : 0 < s) (hT : 0 < T) (hw : Sm w) := JI c hs hT (V w) (fun u => -4 * ip (heat u c) w) fun u hu =>
    ((heat_der hu c hw).const_mul (-4)).congr_deriv (by rw [hV hw (heat_gs hu c).sm, DD_comm]; /-> hw✝ : Sm w✝;  s T : ℝ;  c : Space;  hs : 0 < s;  hT : 0 < T;  u : ℝ;  hu : u > 0  ⊢ -4 * (-DD w (heat u c) / 4) = DD w (heat u c) -/ ring)
  --> J1 : ∀ {s T : ℝ} {w : Space → ℝ} (c : Space), 0 < s → 0 < T → Sm w → inner ℝ (V w) (J s c T) = -4 * ip (heat (s + T) c) w - -4 * ip (heat s c) w
  have sh (s : ℝ) : Tendsto (fun T => s+T) atTop atTop := tendsto_atTop_add_const_left _ s tendsto_id
  have L1 {s} (c) (hs : 0 < s) : Tendsto (fun T => inner ℝ (V w) (J s c T)) atTop (𝓝 (4 * ip (heat s c) w)) := by
    have z : Tendsto (fun u => ip (heat u c) w) atTop (𝓝 0) := by
      refine squeeze_zero_norm' (a := fun u => (∫ x, |w x|)/(π*√π*(u*√u))) ?_ (tendsto_const_nhds.div_atTop ((tendsto_id.atTop_mul_atTop₀ tendsto_sqrt_atTop).const_mul_atTop (by positivity)))
      --> ⊢ ∀ᶠ (n : ℝ) in atTop, ‖ip (heat n c) w‖ ≤ (∫ (x : Space), |w x|) / (π * √π * (n * √n))
      filter_upwards [eventually_gt_atTop 0] with u hu
      --> u : ℝ;  hu : 0 < u  ⊢ ‖ip (heat u c) w‖ ≤ (∫ (x : Space), |w x|) / (π * √π * (u * √u))
      rw [heat_eq, ip_cmul, norm_mul, norm_of_nonneg (by positivity), div_eq_inv_mul]; gcongr
      --> ⊢ ‖ip (G u⁻¹ c) w‖ ≤ ∫ (x : Space), |w x|
      refine norm_integral_le_of_norm_le hw.n.int.abs (.of_forall fun x => ?_)
      --> x : Space  ⊢ ‖G u⁻¹ c x * w x‖ ≤ |w x|
      rw [norm_mul, norm_of_nonneg (G_pos _ _ _).le]; /-> ⊢ G u⁻¹ c x * ‖w x‖ ≤ |w x| -/ exact mul_le_of_le_one_left (abs_nonneg _) (G_le (by positivity) _ _)
    have := ((z.comp (sh s)).const_mul (-4)).add_const (4 * ip (heat s c) w)
    --> this : Tendsto (fun x => -4 * ((fun u => ip (heat u c) w) ∘ fun T => s + T) x + 4 * ip (heat s c) w) atTop (𝓝 (-4 * 0 + 4 * ip (heat s c) w))
    rw [mul_zero, zero_add] at this; refine this.congr' ?_
    --> this : Tendsto … atTop (𝓝 (4 * ip (heat s c) w))
    --> ⊢ (fun x => -4 * ((fun u => ip (heat u c) w) ∘ fun T => s + T) x + 4 * ip (heat s c) w) =ᶠ[atTop] fun T => inner ℝ (V w) (J s c T)
    filter_upwards [eventually_gt_atTop 0] with T hT; rw [J1 c hs hT hw]; /-> T : ℝ;  hT : 0 < T  ⊢ -4 * … T + 4 * ip (heat s c) w = -4 * ip (heat (s + T) c) w - -4 * ip (heat s c) w -/ simp
  have L2 {s t} (c e) (hs : 0 < s) (ht : 0 < t) : Tendsto (fun T => inner ℝ (J s c T) (J t e T)) atTop (𝓝 (4 * hK (s+t) (d2 c e))) := by
    have z := hK_lim (d2 c e)
    --> z : Tendsto (fun s => hK s (d2 c e)) atTop (𝓝 0)
    have := ((((z.comp ((sh s).atTop_add_atTop (sh t))).sub (z.comp ((sh s).comp (sh t)))).sub (z.comp (tendsto_atTop_add_const_right _ t (sh s)))).add_const (hK (s+t) (d2 c e))).const_mul 4
    --> this : Tendsto (fun x => 4 * (((fun s => hK s (d2 c e)) ∘ fun x => s + x + (t + x)) x - ((fun s => hK s (d2 c e)) ∘ (fun T => s + T) ∘ fun T => t + T) x - ((fun s => hK s (d2 c e)) ∘ fun x => s + x + t) x + hK (s + t) (d2 c e))) atTop (𝓝 (4 * (0 - 0 - 0 + hK (s + t) (d2 c e))))
    simp only [sub_zero, zero_add] at this; refine this.congr' ?_
    --> this : Tendsto … atTop (𝓝 (4 * hK (s + t) (d2 c e)))
    --> ⊢ (fun x => 4 * (((fun s => hK s (d2 c e)) ∘ fun x => s + x + (t + x)) x - ((fun s => hK s (d2 c e)) ∘ (fun T => s + T) ∘ fun T => t + T) x - ((fun s => hK s (d2 c e)) ∘ fun x => s + x + t) x + hK (s + t) (d2 c e))) =ᶠ[atTop] fun T => inner ℝ (J s c T) (J t e T)
    filter_upwards [eventually_gt_atTop 0] with T hT
    --> T : ℝ;  hT : 0 < T  ⊢ 4 * (… T - … T - … T + hK (s + t) (d2 c e)) = inner ℝ (J s c T) (J t e T)
    rw [JI e ht hT _ (fun u => 4 * (hK (s+T+u) (d2 c e) - hK (s+u) (d2 c e)))]
    --> ⊢ … = 4 * (hK (s + T + (t + T)) (d2 c e) - hK (s + (t + T)) (d2 c e)) - 4 * (hK (s + T + t) (d2 c e) - hK (s + t) (d2 c e))
    · simp only [Function.comp]; /-> ⊢ 4 * (hK (s + T + (t + T)) (d2 c e) - hK (s + (t + T)) (d2 c e) - hK (s + T + t) (d2 c e) + hK (s + t) (d2 c e)) = … -/ ring
    --> ⊢ ∀ u > 0, HasDerivAt (fun u => 4 * (hK (s + T + u) (d2 c e) - hK (s + u) (d2 c e))) (inner ℝ (J s c T) (V (heat u e))) u
    · intro u hu
      --> u : ℝ;  hu : u > 0
      refine ((((hK_der (by positivity) _).comp_const_add (s+T) u).fun_sub ((hK_der (by positivity) _).comp_const_add s u)).const_mul 4).congr_deriv ?_
      --> ⊢ 4 * (-hk (s + T + u) (d2 c e) - -hk (s + u) (d2 c e)) = inner ℝ (J s c T) (V (heat u e))
      rw [real_inner_comm, J1 c hs hT (heat_gs hu e).sm, ip_heat hs hu, ip_heat (add_pos hs hT) hu]; /-> ⊢ … = -4 * hk (s + T + u) (d2 c e) - -4 * hk (s + u) (d2 c e) -/ ring
  obtain ⟨ι,_,a,s,c,h,rfl⟩ := hF.rep
  --> ι : Type;  w✝ : Fintype ι;  a s : ι → ℝ;  c : ι → Space;  h : ∀ (i : ι), 0 < s i
  --> hF : GS fun x => ∑ i, a i * heat (s i) (c i) x
  --> ⊢ 2 * ip (fun x => ∑ i, a i * heat (s i) (c i) x) w ≤ DD w w + (Co (fun x => ∑ i, a i * heat (s i) (c i) x) fun x => ∑ i, a i * heat (s i) (c i) x) / (4 * π)
  have A := tendsto_finset_sum univ fun i _ => (L1 (c i) (h i)).const_mul (a i/4)
  --> A : Tendsto (fun b => ∑ c_1, a c_1 / 4 * inner ℝ (V w) (J (s c_1) (c c_1) b)) atTop (𝓝 (∑ c_1, a c_1 / 4 * (4 * ip (heat (s c_1) (c c_1)) w)))
  have B := tendsto_finset_sum univ fun i _ => tendsto_finset_sum univ fun j _ => ((L2 (c i) (c j) (h i) (h j)).const_mul (a j/4)).const_mul (a i/4)
  --> B : Tendsto (fun b => ∑ c_1, ∑ c_2, a c_1 / 4 * (a c_2 / 4 * inner ℝ (J (s c_1) (c c_1) b) (J (s c_2) (c c_2) b))) atTop (𝓝 (∑ c_1, ∑ c_2, a c_1 / 4 * (a c_2 / 4 * (4 * hK (s c_1 + s c_2) (d2 (c c_1) (c c_2))))))
  have := le_of_tendsto_of_tendsto' (A.const_mul 2) (B.const_add (DD w w)) fun T => by
    --> T : ℝ
    --> ⊢ 2 * ∑ c_1, a c_1 / 4 * inner ℝ (V w) (J (s c_1) (c c_1) T) ≤ DD w w + ∑ c_1, ∑ c_2, a c_1 / 4 * (a c_2 / 4 * inner ℝ (J (s c_1) (c c_1) T) (J (s c_2) (c c_2) T))
    have := real_inner_self_nonneg (x := V w - ∑ i, (a i/4) • J (s i) (c i) T)
    --> this : 0 ≤ inner ℝ (V w - ∑ i, (a i / 4) • J (s i) (c i) T) (V w - ∑ i, (a i / 4) • J (s i) (c i) T)
    rw [real_inner_sub_sub_self, sum_inner] at this
    --> this : 0 ≤ inner ℝ (V w) (V w) - 2 * inner ℝ (V w) (∑ i, (a i / 4) • J (s i) (c i) T) + ∑ i, inner ℝ ((a i / 4) • J (s i) (c i) T) (∑ i, (a i / 4) • J (s i) (c i) T)
    simp only [real_inner_smul_left] at this
    --> this : 0 ≤ … + ∑ x, a x / 4 * inner ℝ (J (s x) (c x) T) (∑ i, (a i / 4) • J (s i) (c i) T)
    simp only [inner_sum, real_inner_smul_right, hV hw hw] at this
    --> this : 0 ≤ DD w w - 2 * ∑ x, a x / 4 * inner ℝ (V w) (J (s x) (c x) T) + ∑ x, a x / 4 * ∑ x_1, a x_1 / 4 * inner ℝ (J (s x) (c x) T) (J (s x_1) (c x_1) T)
    simp only [← mul_sum]; /-> ⊢ … ≤ DD w w + ∑ x, a x / 4 * ∑ i, a i / 4 * inner ℝ (J (s x) (c x) T) (J (s i) (c i) T) -/ linarith
  --> this : 2 * ∑ c_1, a c_1 / 4 * (4 * ip (heat (s c_1) (c c_1)) w) ≤ DD w w + ∑ c_1, ∑ c_2, a c_1 / 4 * (a c_2 / 4 * (4 * hK (s c_1 + s c_2) (d2 (c c_1) (c c_2))))
  rw [Co, (Co_rep a s c a s c h h).2, ip_sum (fun i _ => (heat_gs (h i) _).n.cmul _) hw.n]
  --> ⊢ 2 * ∑ i, ip (fun x => a i * heat (s i) (c i) x) w ≤ DD w w + (∑ i, ∑ j, a i * a j * (π * hK (s i + s j) (d2 (c i) (c j)))) / (4 * π)
  simp only [ip_cmul, sum_div]
  --> ⊢ 2 * ∑ x, a x * ip (heat (s x) (c x)) w ≤ DD w w + ∑ x, ∑ i, a x * a i * (π * hK (s x + s i) (d2 (c x) (c i))) / (4 * π)
  refine le_trans (le_of_eq ?_) (this.trans (le_of_eq ?_))
  --> ⊢ 2 * ∑ x, a x * ip (heat (s x) (c x)) w = 2 * ∑ c_1, a c_1 / 4 * (4 * ip (heat (s c_1) (c c_1)) w)
  · congr! 2; /-> x✝ : ι;  a✝ : x✝ ∈ univ  ⊢ a x✝ * ip (heat (s x✝) (c x✝)) w = a x✝ / 4 * (4 * ip (heat (s x✝) (c x✝)) w) -/ ring
  --> ⊢ DD w w + ∑ c_1, ∑ c_2, a c_1 / 4 * (a c_2 / 4 * (4 * hK (s c_1 + s c_2) (d2 (c c_1) (c c_2)))) = …
  · congr! 3; /-> x✝¹ : ι;  a✝¹ : x✝¹ ∈ univ;  x✝ : ι;  a✝ : x✝ ∈ univ  ⊢ a x✝¹ / 4 * (a x✝ / 4 * (4 * hK (s x✝¹ + s x✝) (d2 (c x✝¹) (c x✝)))) = a x✝¹ * a x✝ * (π * hK (s x✝¹ + s x✝) (d2 (c x✝¹) (c x✝))) / (4 * π) -/ field_simp
lemma dual {F w} (hF : GS F) (hw : Sm w) : 2 * ip F w ≤ DD w w + Co F F/(4*π) :=
  dual0 (H := PiLp 2 fun _ : Fin 3 => Lp ℝ 2 (volume : Measure Space)) (fun f => WithLp.toLp 2 fun k => toL (pd k f))
    (fun a b => by rw [PiLp.inner_apply]; exact sum_congr rfl fun k _ => toL_in (a.p k) (b.p k)) hF hw
end
end
section
open MeasureTheory Real Finset Filter Topology
noncomputable section
def gsq (f : Space → ℝ) (x : Space) : ℝ := ∑ k, pd k f x * pd k f x
lemma gsq_nn (f x) : 0 ≤ gsq f x := sum_nonneg fun _ _ => mul_self_nonneg _
lemma Sm.gn {f} (h : Sm f) : Nice (gsq f) := .sum fun k _ => (h.p k).mul (h.p k)
lemma Sm.hi {f} (h : Sm f) : HI (gsq f) (DD f f) := .sum _ fun k _ => (h.p k).hi (h.p k)
lemma hardy0 {f} (h : Sm f) (hc : HasCompactSupport f) (A) {e : ℝ} (he : 0 < e) :
    Integrable (fun x => (d2 x A+e)⁻¹ * (f x * f x)) ∧ ∫ x, (d2 x A+e)⁻¹ * (f x * f x) ≤ 4 * DD f f := by
  have p (x) : 0 < d2 x A+e := by linarith [d2_nn x A]
  have c1 : ContDiff ℝ (⊤ : ℕ∞) fun x => (d2 x A+e)⁻¹ := ContDiff.inv (by unfold d2; fun_prop) fun x => (p x).ne'
  have S : Sm fun x => (d2 x A+e)⁻¹ * (f x * f x) := .cs (c1.mul (h.c.mul h.c)) hc.mul_left.mul_left
  have Z (k : Fin 3) : HI (pd k fun x => (x k - A k) * ((d2 x A+e)⁻¹ * (f x * f x))) 0 := by
    have T : Sm fun x => (x k - A k) * ((d2 x A+e)⁻¹ * (f x * f x)) := .cs (.mul (by fun_prop) S.c) hc.mul_left.mul_left.mul_left
    have z : pd k (fun _ => 1) = fun _ => 0 := by ext; /-> ⊢ pd k (fun x => 1) x✝ = 0 -/ simp [pd]
    --> z : (pd k fun x => 1) = fun x => 0
    exact ⟨(T.p k).int, by simpa [ip, z] using ibp k (differentiable_const 1) (.const 1) (z ▸ .const 0) T⟩
  refine ⟨S.n.int, ?_⟩
  --> ⊢ ∫ (x : Space), (d2 x A + e)⁻¹ * (f x * f x) ≤ 4 * DD f f
  refine ((HI.of S.n.int).le ((h.hi.cmul 4).add ((HI.sum univ fun k _ => Z k).cmul 2)) (.of_forall fun x => ?_)).trans (by simp)
  --> x : Space
  --> ⊢ (d2 x A + e)⁻¹ * (f x * f x) ≤ 4 * gsq f x + 2 * ∑ i, pd i (fun x => (x.ofLp i - A.ofLp i) * ((d2 x A + e)⁻¹ * (f x * f x))) x
  have q (k) := pd_rad (((hasDerivAt_id' (d2 x A)).add_const e).fun_inv (p x).ne') k
  --> q : ∀ (k : Fin 3), pd k (fun x => (d2 x A + e)⁻¹) x = 2 * (x.ofLp k - A.ofLp k) * (-1 / (d2 x A + e) ^ 2)
  have r (k : Fin 3) := pd_mul (f := fun x => x k - A k) (by fun_prop) S.d k
  --> r : ∀ (k : Fin 3), (pd k fun x => (x.ofLp k - A.ofLp k) * ((d2 x A + e)⁻¹ * (f x * f x))) = fun x => (x.ofLp k - A.ofLp k) * pd k (fun x => (d2 x A + e)⁻¹ * (f x * f x)) x + (d2 x A + e)⁻¹ * (f x * f x) * pd k (fun x => x.ofLp k - A.ofLp k) x
  simp only [r, pd_mul (c1.differentiable (by simp)) (h.d.fun_mul h.d), pd_mul h.d h.d, q, pd_co, gsq, Fin.sum_univ_three, div_eq_mul_inv, ← inv_pow]
  have u : d2 x A * (d2 x A+e)⁻¹ ≤ 1 := (div_le_one (p x)).2 (by linarith)
  have v := inv_pos.2 (p x)
  --> v : 0 < (d2 x A + e)⁻¹  ⊢ (long)
  generalize (d2 x A+e)⁻¹ = t at *
  --> t : ℝ;  u : d2 x A * t ≤ 1;  v : 0 < t  ⊢ (long)
  have s (k) := sq_nonneg (2*pd k f x + (x k - A k)*t*f x)
  --> s : ∀ (k : Fin 3), 0 ≤ (2 * pd k f x + (x.ofLp k - A.ofLp k) * t * f x) ^ 2  ⊢ (long)
  have := mul_le_mul_of_nonneg_right u (show 0 ≤ t * f x^2 by positivity)
  --> this : d2 x A * t * (t * f x ^ 2) ≤ 1 * (t * f x ^ 2)  ⊢ (long)
  unfold d2 at this; /-> this : ((x.ofLp 0 - A.ofLp 0) ^ 2 + (x.ofLp 1 - A.ofLp 1) ^ 2 + (x.ofLp 2 - A.ofLp 2) ^ 2) * t * (t * f x ^ 2) ≤ 1 * (t * f x ^ 2)  ⊢ (long) -/ linarith [s 0, s 1, s 2]
lemma hardy {f} (h : Sm f) (hc : HasCompactSupport f) (A) : ∃ v, HI (fun x => (d2 x A)⁻¹ * (f x * f x)) v ∧ v ≤ 4 * DD f f := by
  have fc := h.n.1
  --> fc : Continuous f
  have m (e : ℝ) : Measurable fun x => (d2 x A+e)⁻¹ * (f x * f x) := by unfold d2; /-> ⊢ Measurable fun x => ((x.ofLp 0 - A.ofLp 0) ^ 2 + (x.ofLp 1 - A.ofLp 1) ^ 2 + (x.ofLp 2 - A.ofLp 2) ^ 2 + e)⁻¹ * (f x * f x) -/ fun_prop
  have nn {e : ℝ} (he : 0 ≤ e) : 0 ≤ᵐ[volume] fun x => (d2 x A+e)⁻¹ * (f x * f x) := .of_forall fun x =>
    mul_nonneg (inv_nonneg.2 (add_nonneg (d2_nn _ _) he)) (mul_self_nonneg _)
  have L : ∫⁻ x, ENNReal.ofReal ((d2 x A+0)⁻¹ * (f x * f x)) ≤ ENNReal.ofReal (4*DD f f) := by
    refine le_trans (le_of_eq (lintegral_congr_ae ?_)) ((lintegral_liminf_le (u := atTop) fun n : ℕ => (m (1/(n+1))).ennreal_ofReal).trans (liminf_le_of_frequently_le' (.of_forall fun n => ?_)))
    --> ⊢ (fun x => …) =ᵐ[volume] fun a => liminf (fun i => ENNReal.ofReal ((d2 a A + 1 / (↑i + 1))⁻¹ * (f a * f a))) atTop
    · filter_upwards [(volume : Measure Space).ae_ne A] with x hx
      --> x : Space;  hx : x ≠ A
      --> ⊢ … = liminf (fun i => ENNReal.ofReal ((d2 x A + 1 / (↑i + 1))⁻¹ * (f x * f x))) atTop
      exact (ENNReal.tendsto_ofReal (((tendsto_one_div_add_atTop_nhds_zero_nat.const_add (d2 x A)).inv₀ (by simpa [d2_eq, sub_eq_zero])).mul_const _)).liminf_eq.symm
    --> n : ℕ
    --> ⊢ ∫⁻ (a : Space), ENNReal.ofReal ((d2 a A + 1 / (↑n + 1))⁻¹ * (f a * f a)) ∂volume ≤ ENNReal.ofReal (4 * DD f f)
    · have := hardy0 h hc A (e := 1/(n+1)) (by positivity)
      --> this : Integrable (fun x => (d2 x A + 1 / (↑n + 1))⁻¹ * (f x * f x)) volume ∧ ∫ (x : Space), (d2 x A + 1 / (↑n + 1))⁻¹ * (f x * f x) ≤ 4 * DD f f
      rw [← ofReal_integral_eq_lintegral_ofReal this.1 (nn (by positivity))]; /-> ⊢ ENNReal.ofReal (∫ (x : Space), (d2 x A + 1 / (↑n + 1))⁻¹ * (f x * f x)) ≤ ENNReal.ofReal (4 * DD f f) -/ exact ENNReal.ofReal_le_ofReal this.2
  have I : Integrable fun x => (d2 x A+0)⁻¹ * (f x * f x) := ⟨(m 0).aestronglyMeasurable, (hasFiniteIntegral_iff_ofReal (nn le_rfl)).2 (L.trans_lt ENNReal.ofReal_lt_top)⟩
  rw [← ofReal_integral_eq_lintegral_ofReal I (nn le_rfl), ENNReal.ofReal_le_ofReal_iff (show 0 ≤ 4*DD f f from mul_nonneg (by norm_num) (sum_nonneg fun _ _ => ip_nn _))] at L
  --> L : ∫ (x : Space), (d2 x A + 0)⁻¹ * (f x * f x) ≤ 4 * DD f f
  simp only [add_zero] at I L; /-> I : Integrable (fun x => (d2 x A)⁻¹ * (f x * f x)) volume;  L : ∫ (x : Space), (d2 x A)⁻¹ * (f x * f x) ≤ 4 * DD f f -/ exact ⟨_, .of I, L⟩
def rot (t : ℝ) (p : Space × Space) : Space × Space := (cos t • p.1 + sin t • p.2, (-sin t) • p.1 + cos t • p.2)
lemma rot_n (t p) : d2 (rot t p).1 0 + d2 (rot t p).2 0 = d2 p.1 0 + d2 p.2 0 := by
  rw [← mul_one (d2 p.1 0 + _), ← sin_sq_add_cos_sq t]; simp only [rot, d2, PiLp.add_apply, PiLp.smul_apply, PiLp.zero_apply, smul_eq_mul]; ring
lemma rot_mp (t) : MeasurePreserving (rot t) := …  -- left out, as it's proved elsewhere
lemma HI.mp {α β} [MeasureSpace α] [MeasureSpace β] {f : β → ℝ} {v} (h : HI f v) {g : α → β} (m : MeasurePreserving g) : HI (fun x => f (g x)) v := …  -- left out, as it's much like another proof
lemma HI.prod {α β} [MeasureSpace α] [MeasureSpace β] [SFinite (volume : Measure α)] [SFinite (volume : Measure β)] {f : α → ℝ} {g : β → ℝ} {u v}
    (h : HI f u) (k : HI g v) : HI (fun p : α × β => f p.1 * g p.2) (u*v) :=
  ⟨h.1.mul_prod k.1, by rw [Measure.volume_eq_prod, integral_prod_mul, h.2, k.2]⟩
lemma poincare {f a} (h : Sm f) (ha : 0 < a) (c) :
    ip (G a c) (fun x => f x * f x) ≤ π^2/(16*a) * ip (G a c) (gsq f) + ip (G a c) f^2/mass a := by
  have sh {g} (hg : Nice g) : HI (fun x => G a 0 x * g (x+c)) (ip (G a c) g) :=
    (((G_nice ha c).hi hg).mp (measurePreserving_add_right volume c)).cg (fun x => by simp [G, d2]) rfl
  have M : HI (G a 0) (mass a) := ⟨(G_nice ha 0).int, G_int ha 0⟩
  have M2 (k l : Fin 3) : HI (fun x : Space => x k * x l * G a 0 x) (if k = l then mass a/(2*a) else 0) := by
    let n (i : Fin 3) : ℕ := (if k = i then 1 else 0) + (if l = i then 1 else 0)
    refine HI.cg ⟨((G_nice ha 0).mon 0 (n 0) (n 1) (n 2)).int, mon_int ha 0 0 _ _ _⟩ (fun x => ?_) ?_
    --> x : Space  ⊢ x.ofLp k * x.ofLp l * G a 0 x = mon 0 (n 0) (n 1) (n 2) x * G a 0 x
    · congr 1; /-> ⊢ x.ofLp k * x.ofLp l = mon 0 (n 0) (n 1) (n 2) x -/ fin_cases k <;> fin_cases l <;> simp [n, mon] <;> ring
    --> ⊢ … = mass a * (mo (n 0) (WithLp.ofLp 0 0 - WithLp.ofLp 0 0) (1 / (2 * a)) * mo (n 1) (WithLp.ofLp 0 1 - WithLp.ofLp 0 1) (1 / (2 * a)) * mo (n 2) (WithLp.ofLp 0 2 - WithLp.ofLp 0 2) (1 / (2 * a)))
    · fin_cases k <;> fin_cases l <;> simp [n, mo] <;> ring
  let d (p : Space × Space) := ∑ k, pd k f (p.1+c) * p.2 k
  have Q : HI (fun p : Space × Space => G a 0 p.1 * G a 0 p.2 * d p^2) (ip (G a c) (gsq f) * (mass a/(2*a))) := by
    refine (HI.sum univ fun k _ => HI.sum univ fun l _ => (sh ((h.p k).mul (h.p l))).prod (M2 k l)).cg (fun p => ?_) ?_
    --> p : Space × Space
    --> ⊢ G a 0 p.1 * G a 0 p.2 * d p ^ 2 = ∑ i, ∑ i_1, G a 0 p.1 * (pd i f (p.1 + c) * pd i_1 f (p.1 + c)) * (p.2.ofLp i * p.2.ofLp i_1 * G a 0 p.2)
    · simp only [d, Fin.sum_univ_three]; ring
    --> ⊢ ip (G a c) (gsq f) * (mass a / (2 * a)) = ∑ i, ∑ i_1, (ip (G a c) fun x => pd i f x * pd i_1 f x) * if i = i_1 then mass a / (2 * a) else 0
    · unfold gsq; rw [ip_comm, ip_sum (fun k _ => (h.p k).mul (h.p k)) (G_nice ha c)]; /-> ⊢ (∑ i, ip (fun x => pd i f x * pd i f x) (G a c)) * (mass a / (2 * a)) = … -/ simp [sum_mul, ip_comm]
  have R (t) : HI (fun p : Space × Space => G a 0 p.1 * G a 0 p.2 * d (rot t p)^2) (ip (G a c) (gsq f) * (mass a/(2*a))) :=
    (Q.mp (rot_mp t)).cg (fun p => by simp only [G, ← exp_add, ← mul_add, rot_n]) rfl
  have dc : Continuous d := by have := fun k => (h.p k).1; unfold d; /-> this : ∀ (k : Fin 3), Continuous (pd k f)  ⊢ Continuous fun p => ∑ k, pd k f (p.1 + c) * p.2.ofLp k -/ fun_prop
  have I : Integrable (Function.uncurry fun t (p : Space × Space) => G a 0 p.1 * G a 0 p.2 * d (rot t p)^2) ((volume.restrict (Set.Ioc 0 (π/2))).prod volume) := by
    rw [integrable_prod_iff (Continuous.aestronglyMeasurable (by unfold Function.uncurry rot; /-> ⊢ Continuous fun a_1 => (fun t p => G a 0 p.1 * G a 0 p.2 * d (cos t • p.1 + sin t • p.2, -sin t • p.1 + cos t • p.2) ^ 2) a_1.1 a_1.2 -/ fun_prop))]
    --> ⊢ (∀ᵐ (x : ℝ) ∂volume.restrict (Set.Ioc 0 (π / 2)), Integrable (fun y => Function.uncurry (fun t p => …) (x, y)) volume) ∧ Integrable (fun x => ∫ (y : Space × Space), ‖Function.uncurry (fun t p => G a 0 p.1 * G a 0 p.2 * d (rot t p) ^ 2) (x, y)‖) …
    refine ⟨.of_forall fun t => (R t).1, ?_⟩
    --> ⊢ Integrable (fun x => ∫ (y : Space × Space), ‖Function.uncurry (fun t p => G a 0 p.1 * G a 0 p.2 * d (rot t p) ^ 2) (x, y)‖) (volume.restrict (Set.Ioc 0 (π / 2)))
    simp only [Function.uncurry, norm_mul, norm_of_nonneg (G_pos _ _ _).le, norm_of_nonneg (sq_nonneg _), (R _).2]
    --> ⊢ Integrable (fun x => ip (G a c) (gsq f) * (mass a / (2 * a))) (volume.restrict (Set.Ioc 0 (π / 2)))
    exact integrable_const _
  have J : HI (fun p : Space × Space => ∫ t in Set.Ioc 0 (π/2), G a 0 p.1 * G a 0 p.2 * d (rot t p)^2) (π/2*(ip (G a c) (gsq f) * (mass a/(2*a)))) :=
    ⟨I.integral_prod_right, by rw [← integral_integral_swap I]; /-> ⊢ ∫ (x : ℝ) in Set.Ioc 0 (π / 2), ∫ (y : Space × Space), G a 0 y.1 * G a 0 y.2 * d (rot x y) ^ 2 = π / 2 * (ip (G a c) (gsq f) * (mass a / (2 * a))) -/ simp [(R _).2, pi_div_two_pos.le]⟩
  have := ((((sh (h.n.mul h.n)).prod M).add (M.prod (sh (h.n.mul h.n)))).add (((sh h.n).prod (sh h.n)).cmul (-2))).le (J.cmul (π/2)) (.of_forall fun p => by
    --> p : Space × Space
    --> ⊢ G a 0 p.1 * (f (p.1 + c) * f (p.1 + c)) * G a 0 p.2 + G a 0 p.1 * (G a 0 p.2 * (f (p.2 + c) * f (p.2 + c))) + -2 * (G a 0 p.1 * f (p.1 + c) * (G a 0 p.2 * f (p.2 + c))) ≤ π / 2 * ∫ (t : ℝ) in Set.Ioc 0 (π / 2), G a 0 p.1 * G a 0 p.2 * d (rot t p) ^ 2
    have D (t) : HasDerivAt (fun t => f ((rot t p).1+c)) (d (rot t p)) t := by
      refine ((h.d _).hasFDerivAt.comp_hasDerivAt t ((((hasDerivAt_cos t).smul_const p.1).fun_add ((hasDerivAt_sin t).smul_const p.2)).add_const c)).congr_deriv ?_
      --> ⊢ (fderiv ℝ f (cos t • p.1 + sin t • p.2 + c)) (-sin t • p.1 + cos t • p.2) = d (rot t p)
      change fderiv ℝ f ((rot t p).1+c) (rot t p).2 = _
      --> ⊢ (fderiv ℝ f ((rot t p).1 + c)) (rot t p).2 = d (rot t p)
      rw [← (EuclideanSpace.basisFun (Fin 3) ℝ).sum_repr (rot t p).2]; /-> ⊢ (fderiv ℝ f ((rot t p).1 + c)) (∑ i, ((EuclideanSpace.basisFun (Fin 3) ℝ).repr (rot t p).2).ofLp i • (EuclideanSpace.basisFun (Fin 3) ℝ) i) = d (rot t p) -/ simp [d, pd, mul_comm]
    have cc : Continuous fun t => d (rot t p) := by unfold rot; /-> ⊢ Continuous fun t => d (cos t • p.1 + sin t • p.2, -sin t • p.1 + cos t • p.2) -/ fun_prop
    set u := f (p.2+c) - f (p.1+c) with hu
    have e : ∫ t in (0:ℝ)..π/2, d (rot t p) = u := by
      rw [intervalIntegral.integral_eq_sub_of_hasDerivAt (fun t _ => D t) (cc.intervalIntegrable _ _)]; /-> ⊢ f ((rot (π / 2) p).1 + c) - f ((rot 0 p).1 + c) = u -/ simp [rot, u]
    have k := intervalIntegral.integral_mono (μ := volume) (f := fun t => π*u*d (rot t p) - u^2) (g := fun t => (π/2)^2*d (rot t p)^2) pi_div_two_pos.le
      (Continuous.intervalIntegrable ((cc.const_mul _).sub continuous_const) _ _) (Continuous.intervalIntegrable ((cc.pow 2).const_mul _) _ _) (fun t => by dsimp only; /-> t : ℝ  ⊢ π * u * d (rot t p) - u ^ 2 ≤ (π / 2) ^ 2 * d (rot t p) ^ 2 -/ linarith [sq_nonneg (π/2*d (rot t p)-u)])
    --> k : ∫ (u_1 : ℝ) in 0..π / 2, π * u * d (rot u_1 p) - u ^ 2 ≤ ∫ (u : ℝ) in 0..π / 2, (π / 2) ^ 2 * d (rot u p) ^ 2
    rw [intervalIntegral.integral_sub ((cc.intervalIntegrable _ _).const_mul _) (by simp), intervalIntegral.integral_const_mul, intervalIntegral.integral_const_mul, e, intervalIntegral.integral_const, smul_eq_mul] at k
    --> k : π * u * u - (π / 2 - 0) * u ^ 2 ≤ (π / 2) ^ 2 * ∫ (x : ℝ) in 0..π / 2, d (rot x p) ^ 2
    have k2 : u^2 ≤ π/2 * ∫ t in (0:ℝ)..π/2, d (rot t p)^2 := le_of_mul_le_mul_left (by linarith) pi_div_two_pos
    rw [integral_const_mul, ← intervalIntegral.integral_of_le pi_div_two_pos.le]
    --> ⊢ … ≤ π / 2 * (G a 0 p.1 * G a 0 p.2 * ∫ (x : ℝ) in 0..π / 2, d (rot x p) ^ 2)
    rw [hu] at k2; /-> k2 : (f (p.2 + c) - f (p.1 + c)) ^ 2 ≤ π / 2 * ∫ (t : ℝ) in 0..π / 2, d (rot t p) ^ 2 -/ linarith [mul_le_mul_of_nonneg_left k2 (mul_pos (G_pos a 0 p.1) (G_pos a 0 p.2)).le])
  --> this : ((ip (G a c) fun x => f x * f x) * mass a + mass a * ip (G a c) fun x => f x * f x) + -2 * (ip (G a c) f * ip (G a c) f) ≤ π / 2 * (π / 2 * (ip (G a c) (gsq f) * (mass a / (2 * a))))
  have m := mass_pos ha
  --> m : 0 < mass a
  apply le_of_mul_le_mul_left _ m
  --> ⊢ (mass a * ip (G a c) fun x => f x * f x) ≤ mass a * (… + ip (G a c) f ^ 2 / mass a)
  rw [mul_add, mul_div_cancel₀ _ m.ne']; /-> ⊢ (mass a * ip (G a c) fun x => f x * f x) ≤ mass a * (π ^ 2 / (16 * a) * ip (G a c) (gsq f)) + ip (G a c) f ^ 2 -/ linear_combination this/2
end
end
section
open MeasureTheory Real Finset Filter Topology
open Function (update)
noncomputable section
abbrev XX := Fin 28 → Space
abbrev YY := Fin 27 → Space
def sl (F : XX → ℝ) (i : Fin 28) (x : YY) (y : Space) : ℝ := F (i.insertNth y x)
def ins {n} (i : Fin (n+1)) : Space × (Fin n → Space) ≃ᵐ (Fin (n+1) → Space) := (MeasurableEquiv.piFinSuccAbove (fun _ => Space) i).symm
lemma ins_mp {n} (i : Fin (n+1)) : MeasurePreserving (ins i) := (volume_preserving_piFinSuccAbove (fun _ => Space) i).symm
lemma HI.sl {F : XX → ℝ} {v} (h : HI F v) (i : Fin 28) : HI (fun x : YY => ∫ y, F (i.insertNth y x)) v :=
  have k := h.mp (ins_mp i)
  ⟨k.1.integral_prod_right, (integral_prod_symm _ k.1).symm.trans k.2⟩
@[irreducible] def WT (x : XX) : ℝ := ∏ i, wt (x i)
lemma WT_nn (x) : 0 ≤ WT x := by unfold WT; /-> ⊢ 0 ≤ ∏ i, wt (x i) -/ exact prod_nonneg fun _ _ => (wt_pos _).le
lemma WT_le (x) : WT x ≤ 1 := by unfold WT; /-> ⊢ ∏ i, wt (x i) ≤ 1 -/ exact prod_le_one (fun _ _ => (wt_pos _).le) fun _ _ => wt_le _
def Dec : Submodule ℝ (XX → ℝ) where
  carrier := {F | Continuous F ∧ ∃ C ≥ 0, ∀ x, |F x| ≤ C * WT x}
  zero_mem' := ⟨continuous_const, 0, by simp⟩
  add_mem' := fun ⟨a,C,c,h⟩ ⟨b,D,d,k⟩ => ⟨a.add b, C+D, add_nonneg c d, fun x => (abs_add_le _ _).trans (by linarith [h x, k x])⟩
  smul_mem' := fun t _ ⟨a,C,c,h⟩ => ⟨a.const_smul t, |t| * C, by positivity, fun x => by
    rw [Pi.smul_apply, smul_eq_mul, abs_mul, mul_assoc]; gcongr; exact h x⟩
lemma Dec_bd (F : Dec) : ∃ C, ∀ x, |F.1 x| ≤ C := by
  obtain ⟨_,C,c,h⟩ := F.2; /-> left✝ : Continuous ↑F;  C : ℝ;  c : C ≥ 0;  h : ∀ (x : XX), |↑F x| ≤ C * WT x -/ exact ⟨C, fun x => (h x).trans (mul_le_of_le_one_right c (WT_le x))⟩
lemma Dec_int (F H : Dec) : Integrable fun x => F.1 x * H.1 x := by
  obtain ⟨a,C,c,h⟩ := F.2; obtain ⟨D,d⟩ := Dec_bd H
  --> a : Continuous ↑F;  C : ℝ;  c : C ≥ 0;  h : ∀ (x : XX), |↑F x| ≤ C * WT x;  D : ℝ
  --> d : ∀ (x : XX), |↑H x| ≤ D
  have : Integrable WT := by unfold WT; /-> ⊢ Integrable (fun x => ∏ i, wt (x i)) volume -/ exact Integrable.fintype_prod fun _ => wt_int
  exact ((this.const_mul C).mono' a.aestronglyMeasurable (.of_forall h)).mul_bdd H.2.1.aestronglyMeasurable (.of_forall d)
lemma Dec_up (F : Dec) (x i) {u} (hu : Nice u) : Integrable fun y => u y * F.1 (update x i y) := by
  obtain ⟨D,d⟩ := Dec_bd F
  --> D : ℝ;  d : ∀ (x : XX), |↑F x| ≤ D
  exact hu.int.mul_bdd (F.2.1.comp (by fun_prop)).aestronglyMeasurable (.of_forall fun _ => d _)
def BB : Dec →ₗ[ℝ] Dec →ₗ[ℝ] ℝ := LinearMap.mk₂ ℝ (fun F H => ∫ x, F.1 x * H.1 x)
  (fun a b c => by simpa [add_mul] using integral_add (Dec_int a c) (Dec_int b c))
  (fun a b c => by simp [mul_assoc, integral_const_mul])
  (fun a b c => by simpa [mul_add] using integral_add (Dec_int a b) (Dec_int a c))
  (fun a b c => by simp [mul_left_comm _ a, integral_const_mul])
lemma BB_hi (F H : Dec) : HI (fun x => F.1 x * H.1 x) (BB F H) := ⟨Dec_int F H, rfl⟩
lemma BB_comm (F H) : BB F H = BB H F := by simp [BB, mul_comm]
lemma BB_nn (F) : 0 ≤ BB F F := integral_nonneg fun _ => mul_self_nonneg _
abbrev NF := {f // Nice f}
def RR (i : Fin 28) (p u : NF) : Dec →ₗ[ℝ] Dec where
  toFun F := ⟨fun x => p.1 (x i) * ∫ y, u.1 y * F.1 (update x i y), by
    --> ⊢ (fun x => ↑p (x i) * ∫ (y : Space), ↑u y * ↑F (update x i y)) ∈ Dec
    obtain ⟨a,C,c,h⟩ := F.2; obtain ⟨D,d⟩ := Dec_bd F; obtain ⟨P,hp⟩ := p.2.wt
    --> a : Continuous ↑F;  C : ℝ;  c : C ≥ 0;  h : ∀ (x : XX), |↑F x| ≤ C * WT x;  D : ℝ
    --> d : ∀ (x : XX), |↑F x| ≤ D;  P : ℝ;  hp : ∀ (x : Space), |↑p x| ≤ P * wt x
    refine ⟨(p.2.1.comp (continuous_apply i)).mul ?_, |P| * ((∫ y, |u.1 y|) * C), by positivity, fun x => ?_⟩
    --> ⊢ Continuous fun x => ∫ (y : Space), ↑u y * ↑F (update x i y)
    · exact continuous_of_dominated (bound := fun y => |u.1 y| * D) (fun x => (Dec_up F x i u.2).1)
        (fun x => .of_forall fun y => by rw [norm_eq_abs, abs_mul]; gcongr; exact d _) (u.2.int.abs.mul_const _) (.of_forall fun y => by fun_prop)
    --> x : XX
    --> ⊢ |(fun x => ↑p (x i) * ∫ (y : Space), ↑u y * ↑F (update x i y)) x| ≤ |P| * ((∫ (y : Space), |↑u y|) * C) * WT x
    · have : |∫ y, u.1 y * F.1 (update x i y)| ≤ ∫ y, |u.1 y| * (C * ∏ j ∈ univ.erase i, wt (x j)) := by
        rw [← norm_eq_abs]; refine norm_integral_le_of_norm_le (u.2.int.abs.mul_const _) (.of_forall fun y => ?_)
        --> y : Space  ⊢ ‖↑u y * ↑F (update x i y)‖ ≤ |↑u y| * (C * ∏ j ∈ univ.erase i, wt (x j))
        rw [norm_eq_abs, abs_mul]; grw [h]; gcongr
        --> ⊢ WT (update x i y) ≤ ∏ j ∈ univ.erase i, wt (x j)
        rw [WT, ← mul_prod_erase _ _ (mem_univ i), prod_congr rfl fun j hj => show wt (update x i y j) = wt (x j) by rw [Function.update_of_ne (ne_of_mem_erase hj)]]
        --> ⊢ wt (update x i y i) * ∏ j ∈ univ.erase i, wt (x j) ≤ ∏ j ∈ univ.erase i, wt (x j)
        exact mul_le_of_le_one_left (prod_nonneg fun _ _ => (wt_pos _).le) (wt_le _)
      rw [integral_mul_const] at this
      --> this : |∫ (y : Space), ↑u y * ↑F (update x i y)| ≤ (∫ (a : Space), |↑u a|) * (C * ∏ j ∈ univ.erase i, wt (x j))
      have w := wt_pos (x i)
      --> w : 0 < wt (x i)
      rw [abs_mul, WT, ← mul_prod_erase _ _ (mem_univ i)]
      --> ⊢ |↑p (x i)| * |…| ≤ |P| * ((∫ (y : Space), |↑u y|) * C) * (wt (x i) * ∏ x_1 ∈ univ.erase i, wt (x x_1))
      refine (mul_le_mul ((hp _).trans (mul_le_mul_of_nonneg_right (le_abs_self P) w.le)) this (abs_nonneg _) (by positivity)).trans (le_of_eq (by ring))⟩
  map_add' F H := by ext x; /-> x : XX  ⊢ ↑⟨fun x => ↑p (x i) * ∫ (y : Space), ↑u y * ↑(F + H) (update x i y), ⋯⟩ x = ↑(⟨fun x => ↑p (x i) * ∫ (y : Space), ↑u y * ↑F (update x i y), ⋯⟩ + ⟨fun x => ↑p (x i) * ∫ (y : Space), ↑u y * ↑H (update x i y), ⋯⟩) x -/ simp [mul_add, integral_add (Dec_up F x i u.2) (Dec_up H x i u.2)]
  map_smul' c F := by ext x; /-> x : XX  ⊢ ↑⟨fun x => ↑p (x i) * ∫ (y : Space), ↑u y * ↑(c • F) (update x i y), ⋯⟩ x = ↑((RingHom.id ℝ) c • ⟨fun x => ↑p (x i) * ∫ (y : Space), ↑u y * ↑F (update x i y), ⋯⟩) x -/ simp [mul_left_comm _ c, integral_const_mul]
lemma RR_ap (i p u F x) : (RR i p u F).1 x = p.1 (x i) * ∫ y, u.1 y * F.1 (update x i y) := rfl
def MM (i : Fin 28) (f : NF) : Dec →ₗ[ℝ] Dec where
  toFun F := ⟨fun x => f.1 (x i) * F.1 x, by
    --> ⊢ (fun x => ↑f (x i) * ↑F x) ∈ Dec
    obtain ⟨a,C,c,h⟩ := F.2; obtain ⟨b,D,d⟩ := f.2.bd
    --> a : Continuous ↑F;  C : ℝ;  c : C ≥ 0;  h : ∀ (x : XX), |↑F x| ≤ C * WT x;  b : Continuous ↑f;  D : ℝ
    --> d : ∀ (x : Space), |↑f x| ≤ D
    refine ⟨by fun_prop, |D| * C, by positivity, fun x => ?_⟩
    --> x : XX  ⊢ |(fun x => ↑f (x i) * ↑F x) x| ≤ |D| * C * WT x
    rw [abs_mul, mul_assoc]; /-> ⊢ |↑f (x i)| * |↑F x| ≤ |D| * (C * WT x) -/ exact mul_le_mul ((d _).trans (le_abs_self _)) (h x) (abs_nonneg _) (abs_nonneg _)⟩
  map_add' F H := by ext x; /-> x : XX  ⊢ ↑⟨fun x => ↑f (x i) * ↑(F + H) x, ⋯⟩ x = ↑(⟨fun x => ↑f (x i) * ↑F x, ⋯⟩ + ⟨fun x => ↑f (x i) * ↑H x, ⋯⟩) x -/ simp [mul_add]
  map_smul' c F := by ext x; /-> x : XX  ⊢ ↑⟨fun x => ↑f (x i) * ↑(c • F) x, ⋯⟩ x = ↑((RingHom.id ℝ) c • ⟨fun x => ↑f (x i) * ↑F x, ⋯⟩) x -/ simp [mul_left_comm _ c]
lemma MM_ap (i f F x) : (MM i f F).1 x = f.1 (x i) * F.1 x := rfl
attribute [irreducible] RR MM BB
lemma MM_adj (i f F H) : BB (MM i f F) H = BB F (MM i f H) := by
  simp only [← (BB_hi _ _).2, MM_ap]; congr 1; ext; /-> x✝ : XX  ⊢ ↑f (x✝ i) * ↑F x✝ * ↑H x✝ = ↑F x✝ * (↑f (x✝ i) * ↑H x✝) -/ ring
lemma RR_hi (i p u) (F H : Dec) : HI (fun x => ip p.1 (sl F.1 i x) * ip u.1 (sl H.1 i x)) (BB F (RR i p u H)) := by
  refine ((BB_hi _ _).sl i).cg (fun x => ?_) rfl
  --> x : YY  ⊢ … = ∫ (y : Space), ↑F (i.insertNth y x) * ↑((RR i p u) H) (i.insertNth y x)
  simp only [RR_ap, Fin.insertNth_apply_same, Fin.update_insertNth, ← mul_assoc, integral_mul_const]
  --> ⊢ … = (∫ (a : Space), ↑F (i.insertNth a x) * ↑p a) * ∫ (y : Space), ↑u y * ↑H (i.insertNth y x)
  rw [ip_comm]; /-> ⊢ ip (sl (↑F) i x) ↑p * ip (↑u) (sl (↑H) i x) = … -/ rfl
lemma RR_adj (i p u F H) : BB (RR i p u F) H = BB F (RR i u p H) := by
  rw [BB_comm]; /-> ⊢ (BB H) ((RR i p u) F) = (BB F) ((RR i u p) H) -/ simp only [← (RR_hi _ _ _ _ _).2, mul_comm]
lemma RR_same (i p u q v F) : RR i p u (RR i q v F) = ip u.1 q.1 • RR i p v F := by
  ext x; simp [RR_ap, ← mul_assoc, integral_mul_const, ip]; left; /-> x : XX  ⊢ ↑p (x i) * ∫ (a : Space), ↑u a * ↑q a = (∫ (x : Space), ↑u x * ↑q x) * ↑p (x i) -/ ring
lemma RR_two {i j} (h : i ≠ j) (p u q v F x) : (RR i p u (RR j q v F)).1 x =
    p.1 (x i) * q.1 (x j) * ∫ y, ∫ z, u.1 y * v.1 z * F.1 (update (update x i y) j z) := by
  simp only [RR_ap, Function.update_of_ne h.symm, mul_assoc, mul_left_comm (u.1 _) (q.1 _), integral_const_mul]
lemma two_swap (i j) (u v : NF) (F : Dec) (x) : ∫ y, ∫ z, u.1 y * v.1 z * F.1 (update (update x i y) j z) = ∫ z, ∫ y, v.1 z * u.1 y * F.1 (update (update x i y) j z) := by
  obtain ⟨D,d⟩ := Dec_bd F
  --> D : ℝ;  d : ∀ (x : XX), |↑F x| ≤ D
  simp only [mul_comm (v.1 _)]
  --> ⊢ … = ∫ (z : Space) (y : Space), ↑u y * ↑v z * ↑F (update (update x i y) j z)
  exact integral_integral_swap ((u.2.int.mul_prod v.2.int).mul_bdd (F.2.1.comp (by fun_prop)).aestronglyMeasurable (.of_forall fun _ => d _))
lemma RR_comm {i j} (h : i ≠ j) (p u q v F) : RR i p u (RR j q v F) = RR j q v (RR i p u F) := by
  ext x; rw [RR_two h, RR_two h.symm, two_swap, mul_comm (p.1 _)]; /-> x : XX  ⊢ ↑q (x j) * ↑p (x i) * ∫ (z : Space) (y : Space), ↑v z * ↑u y * ↑F (update (update x i y) j z) = ↑q (x j) * ↑p (x i) * ∫ (y : Space) (z : Space), ↑v y * ↑u z * ↑F (update (update x j y) i z) -/ simp only [Function.update_comm h]
instance : Mul NF := ⟨fun f g => ⟨fun x => f.1 x * g.1 x, f.2.mul g.2⟩⟩
def Rs (s : Finset (Fin 28)) (p u : NF) : Dec →ₗ[ℝ] Dec := ∑ i ∈ s, RR i p u
lemma Rs_adj (s p u F H) : BB (Rs s p u F) H = BB F (Rs s u p H) := by simp only [Rs, LinearMap.sum_apply, map_sum, RR_adj]
lemma sum_cm (A B : Fin 28 → Dec →ₗ[ℝ] Dec) (F) (h : ∀ i j, i ≠ j → A i (B j F) = B j (A i F)) :
    (∑ i, A i) ((∑ i, B i) F) - (∑ i, B i) ((∑ i, A i) F) = ∑ i, (A i (B i F) - B i (A i F)) := by
  simp only [LinearMap.sum_apply, map_sum]; rw [sum_comm]; simp only [← sum_sub_distrib]
  --> ⊢ ∑ x, ∑ x_1, ((A x) ((B x_1) F) - (B x_1) ((A x) F)) = ∑ i, ((A i) ((B i) F) - (B i) ((A i) F))
  exact sum_congr rfl fun i _ => sum_eq_single i (fun j _ k => sub_eq_zero.2 (h _ _ k.symm)) (by simp)
lemma Rs_cm (p u q v F) : BB (Rs univ u p F) (Rs univ v q F) = BB (Rs univ p u F) (Rs univ q v F) +
    (ip u.1 v.1 * BB F (Rs univ p q F) - ip p.1 q.1 * BB F (Rs univ v u F)) := by
  have := sum_cm (RR · p u) (RR · v q) F fun i j h => RR_comm h ..
  --> this : (∑ i, RR i p u) ((∑ i, RR i v q) F) - (∑ i, RR i v q) ((∑ i, RR i p u) F) = ∑ i, ((RR i p u) ((RR i v q) F) - (RR i v q) ((RR i p u) F))
  simp only [RR_same, sum_sub_distrib, ← smul_sum, ← LinearMap.sum_apply] at this
  --> this : … = ip ↑u ↑v • (∑ d, RR d p q) F - ip ↑q ↑p • (∑ d, RR d v u) F
  have := congrArg (BB F) this
  --> this : (BB F) ((∑ i, RR i p u) ((∑ i, RR i v q) F) - (∑ i, RR i v q) ((∑ i, RR i p u) F)) = (BB F) (ip ↑u ↑v • (∑ d, RR d p q) F - ip ↑q ↑p • (∑ d, RR d v u) F)
  simp only [map_sub, map_smul, smul_eq_mul] at this
  --> this : (BB F) ((∑ i, RR i p u) ((∑ i, RR i v q) F)) - (BB F) ((∑ i, RR i v q) ((∑ i, RR i p u) F)) = ip ↑u ↑v * (BB F) ((∑ d, RR d p q) F) - ip ↑q ↑p * (BB F) ((∑ d, RR d v u) F)
  rw [BB_comm (Rs univ p u F), Rs_adj, Rs_adj, ip_comm p.1]; unfold Rs; /-> ⊢ (BB F) ((∑ i, RR i p u) ((∑ i, RR i v q) F)) = (BB F) ((∑ i, RR i v q) ((∑ i, RR i p u) F)) + (ip ↑u ↑v * (BB F) ((∑ i, RR i p q) F) - ip ↑q ↑p * (BB F) ((∑ i, RR i v u) F)) -/ linarith
lemma Ms_cm (f p u F) : BB ((∑ i, MM i f) F) (Rs univ u p F) = BB ((∑ i, MM i f) F) (Rs univ p u F) +
    (BB F (Rs univ p (f*u) F) - BB F (Rs univ (f*p) u F)) := by
  have := sum_cm (RR · p u) (MM · f) F fun i j h => by
    --> i j : Fin 28;  h : i ≠ j  ⊢ (RR i p u) ((MM j f) F) = (MM j f) ((RR i p u) F)
    ext x; /-> x : XX  ⊢ ↑((RR i p u) ((MM j f) F)) x = ↑((MM j f) ((RR i p u) F)) x -/ simp only [RR_ap, MM_ap, Function.update_of_ne h.symm, mul_left_comm _ (f.1 _), integral_const_mul]
  --> this : (∑ i, RR i p u) ((∑ i, MM i f) F) - (∑ i, MM i f) ((∑ i, RR i p u) F) = ∑ i, ((RR i p u) ((MM i f) F) - (MM i f) ((RR i p u) F))
  have m (g : NF) (x) : (f*g).1 x = f.1 x * g.1 x := rfl
  have a (i) : RR i p u (MM i f F) = RR i p (f*u) F := by
    ext x; simp only [RR_ap, MM_ap, m, Function.update_self]; congr 2; ext; /-> x : XX;  x✝ : Space  ⊢ ↑u x✝ * (↑f x✝ * ↑F (update x i x✝)) = ↑f x✝ * ↑u x✝ * ↑F (update x i x✝) -/ ring
  have b (i) : MM i f (RR i p u F) = RR i (f*p) u F := by ext x; /-> x : XX  ⊢ ↑((MM i f) ((RR i p u) F)) x = ↑((RR i (f * p) u) F) x -/ simp only [RR_ap, MM_ap, m, mul_assoc]
  simp only [a, b, sum_sub_distrib, ← LinearMap.sum_apply] at this
  --> this : … = (∑ d, RR d p (f * u)) F - (∑ d, RR d (f * p) u) F
  have := congrArg (BB F) this
  --> this : (BB F) ((∑ i, RR i p u) ((∑ i, MM i f) F) - (∑ i, MM i f) ((∑ i, RR i p u) F)) = (BB F) ((∑ d, RR d p (f * u)) F - (∑ d, RR d (f * p) u) F)
  have c (H) : BB ((∑ i, MM i f) F) H = BB F ((∑ i, MM i f) H) := by simp only [LinearMap.sum_apply, map_sum, MM_adj]
  simp only [map_sub] at this
  --> this : (BB F) ((∑ i, RR i p u) ((∑ i, MM i f) F)) - (BB F) ((∑ i, MM i f) ((∑ i, RR i p u) F)) = (BB F) ((∑ d, RR d p (f * u)) F) - (BB F) ((∑ d, RR d (f * p) u) F)
  rw [BB_comm, Rs_adj, c]; unfold Rs; /-> ⊢ (BB F) ((∑ i, RR i p u) ((∑ i, MM i f) F)) = (BB F) ((∑ i, MM i f) ((∑ i, RR i p u) F)) + ((BB F) ((∑ i, RR i p (f * u)) F) - (BB F) ((∑ i, RR i (f * p) u) F)) -/ linarith
lemma pauli0 {ψ : Dec} (P : Pauli 14 ψ.1) (s : Finset (Fin 28)) (hs : ∀ i ∈ s, ∀ j ∈ s, i.val < 14 ↔ j.val < 14) (p u : NF) :
    BB (Rs s p u ψ) (Rs s p u ψ) ≤ ip p.1 p.1 * BB ψ (Rs s u u ψ) := by
  rw [Rs_adj]; simp only [Rs, LinearMap.sum_apply, map_sum, mul_sum]
  --> ⊢ ∑ x ∈ s, ∑ x_1 ∈ s, (BB ψ) ((RR x_1 u p) ((RR x p u) ψ)) ≤ ∑ i ∈ s, ip ↑p ↑p * (BB ψ) ((RR i u u) ψ)
  refine sum_le_sum fun j hj => ?_
  --> j : Fin 28;  hj : j ∈ s
  --> ⊢ ∑ x ∈ s, (BB ψ) ((RR x u p) ((RR j p u) ψ)) ≤ ip ↑p ↑p * (BB ψ) ((RR j u u) ψ)
  rw [← add_sum_erase _ _ hj, RR_same, map_smul, smul_eq_mul, add_le_iff_nonpos_right]
  --> ⊢ ∑ x ∈ s.erase j, (BB ψ) ((RR x u p) ((RR j p u) ψ)) ≤ 0
  refine sum_nonpos fun i hi => ?_
  --> i : Fin 28;  hi : i ∈ s.erase j  ⊢ (BB ψ) ((RR i u p) ((RR j p u) ψ)) ≤ 0
  have h := ne_of_mem_erase hi
  --> h : i ≠ j
  have : RR i u p (RR j p u ψ) = - RR i u u (RR j p p ψ) := by
    ext x; rw [Submodule.coe_neg, Pi.neg_apply, RR_two h, RR_two h, two_swap, ← mul_neg]
    --> x : XX
    --> ⊢ ↑u (x i) * ↑p (x j) * ∫ (z : Space) (y : Space), ↑u z * ↑p y * ↑ψ (update (update x i y) j z) = ↑u (x i) * ↑p (x j) * -∫ (y : Space) (z : Space), ↑u y * ↑p z * ↑ψ (update (update x i y) j z)
    simp only [← integral_neg, ← mul_neg, ← P i j h (hs i (mem_of_mem_erase hi) j hj)]
    --> ⊢ … = ↑u (x i) * ↑p (x j) * ∫ (a : Space) (a_1 : Space), ↑u a * ↑p a_1 * ↑ψ (update (update x i a) j a_1 ∘ ⇑(Equiv.swap i j))
    congr! 7; ext1 k; simp only [Function.comp, Function.update_apply, Equiv.swap_apply_def]; /-> x✝¹ x✝ : Space;  k : Fin 28  ⊢ (if k = j then x✝¹ else if k = i then x✝ else x k) = if (if k = i then j else if k = j then i else k) = j then x✝ else if (if k = i then j else if k = j then i else k) = i then x✝¹ else x (if k = i then j else if k = j then i else k) -/ grind
  let e : NF := ⟨G 1 0, G_nice one_pos 0⟩
  have he : 0 < ip e.1 e.1 := by rw [ip_G (by norm_num)]; /-> ⊢ 0 < ovl 1 1 (d2 0 0) -/ exact mul_pos (exp_pos _) (mass_pos (by norm_num))
  have n := BB_nn (RR j e p (RR i e u ψ))
  --> n : 0 ≤ (BB ((RR j e p) ((RR i e u) ψ))) ((RR j e p) ((RR i e u) ψ))
  rw [RR_adj, RR_same, map_smul, ← RR_comm h, RR_adj, RR_same, map_smul] at n
  --> n : 0 ≤ ip ↑e ↑e • ip ↑e ↑e • (BB ψ) ((RR i u u) ((RR j p p) ψ))
  rw [this, map_neg, neg_nonpos]; /-> ⊢ 0 ≤ (BB ψ) ((RR i u u) ((RR j p p) ψ)) -/ exact nonneg_of_mul_nonneg_right (nonneg_of_mul_nonneg_right n he) he
lemma pauli1 {ψ : Dec} (P : Pauli 14 ψ.1) (p u : NF) (hp : ip p.1 p.1 ≤ 1) :
    BB (Rs univ p u ψ) (Rs univ p u ψ) ≤ 2 * BB ψ (Rs univ u u ψ) := by
  obtain ⟨s,hs⟩ : ∃ s : Finset (Fin 28), ∀ i, i ∈ s ↔ i.val < 14 := ⟨univ.filter fun i : Fin 28 => i.val < 14, by simp⟩
  have a := pauli0 P s (by simp only [hs]; tauto) p u
  --> a : (BB ((Rs s p u) ψ)) ((Rs s p u) ψ) ≤ ip ↑p ↑p * (BB ψ) ((Rs s u u) ψ)
  have b := pauli0 P sᶜ (by simp only [mem_compl, hs]; tauto) p u
  --> b : (BB ((Rs sᶜ p u) ψ)) ((Rs sᶜ p u) ψ) ≤ ip ↑p ↑p * (BB ψ) ((Rs sᶜ u u) ψ)
  have n (s) : ip p.1 p.1 * BB ψ (Rs s u u ψ) ≤ BB ψ (Rs s u u ψ) := by
    refine mul_le_of_le_one_left ?_ hp
    --> ⊢ 0 ≤ (BB ψ) ((Rs s u u) ψ)
    simp only [Rs, LinearMap.sum_apply, map_sum, ← (RR_hi _ _ _ _ _).2]
    --> ⊢ 0 ≤ ∑ x ∈ s, ∫ (x_1 : YY), ip (↑u) (sl (↑ψ) x x_1) * ip (↑u) (sl (↑ψ) x x_1)
    exact sum_nonneg fun _ _ => integral_nonneg fun _ => mul_self_nonneg _
  have e (p u) : Rs univ p u = Rs s p u + Rs sᶜ p u := (sum_add_sum_compl s _).symm
  have := BB_nn (Rs s p u ψ - Rs sᶜ p u ψ)
  --> this : 0 ≤ (BB ((Rs s p u) ψ - (Rs sᶜ p u) ψ)) ((Rs s p u) ψ - (Rs sᶜ p u) ψ)
  simp only [e, map_add, map_sub, LinearMap.add_apply, LinearMap.sub_apply] at this ⊢
  --> this : 0 ≤ (BB ((Rs s p u) ψ)) ((Rs s p u) ψ) - (BB ((Rs sᶜ p u) ψ)) ((Rs s p u) ψ) - ((BB ((Rs s p u) ψ)) ((Rs sᶜ p u) ψ) - (BB ((Rs sᶜ p u) ψ)) ((Rs sᶜ p u) ψ))
  --> ⊢ (BB ((Rs s p u) ψ)) ((Rs s p u) ψ) + (BB ((Rs sᶜ p u) ψ)) ((Rs s p u) ψ) + ((BB ((Rs s p u) ψ)) ((Rs sᶜ p u) ψ) + (BB ((Rs sᶜ p u) ψ)) ((Rs sᶜ p u) ψ)) ≤ 2 * ((BB ψ) ((Rs s u u) ψ) + (BB ψ) ((Rs sᶜ u u) ψ))
  linarith [n s, n sᶜ]
lemma pauli2 {ψ : Dec} (P : Pauli 14 ψ.1) (N : BB ψ ψ = 1) (p : NF) (hp : ip p.1 p.1 ≤ 1) : BB ψ (Rs univ p p ψ) ≤ 2 := by
  have := BB_nn (Rs univ p p ψ - ψ - ψ)
  --> this : 0 ≤ (BB ((Rs univ p p) ψ - ψ - ψ)) ((Rs univ p p) ψ - ψ - ψ)
  simp only [map_sub, LinearMap.sub_apply] at this
  --> this : 0 ≤ (BB ((Rs univ p p) ψ)) ((Rs univ p p) ψ) - (BB ψ) ((Rs univ p p) ψ) - (BB ψ) ((Rs univ p p) ψ) - ((BB ((Rs univ p p) ψ)) ψ - (BB ψ) ψ - (BB ψ) ψ) - ((BB ((Rs univ p p) ψ)) ψ - (BB ψ) ψ - (BB ψ) ψ)
  linarith [pauli1 P p p hp, BB_comm ψ (Rs univ p p ψ)]
/-- The one-body form `q`, summed over the electrons, has mean at most `e`. -/
def Low (ψ : XX → ℝ) (q : (Space → ℝ) → ℝ) (e : ℝ) : Prop := ∃ g v, HI g v ∧ v ≤ e ∧ ∀ x, ∑ i, q (sl ψ i x) ≤ g x
section
variable {ψ : XX → ℝ} {q r : (Space → ℝ) → ℝ} {e d : ℝ}
lemma Low.of (h : HI (fun x => ∑ i, q (sl ψ i x)) e) : Low ψ q e := ⟨_, _, h, le_rfl, fun _ => le_rfl⟩
lemma Low.add (h : Low ψ q e) (k : Low ψ r d) : Low ψ (fun f => q f + r f) (e+d) := by
  obtain ⟨g,v,a,b,c⟩ := h; obtain ⟨g',v',a',b',c'⟩ := k
  --> g : YY → ℝ;  v : ℝ;  a : HI g v;  b : v ≤ e;  c : ∀ (x : YY), ∑ i, q (sl ψ i x) ≤ g x;  g' : YY → ℝ
  --> v' : ℝ;  a' : HI g' v';  b' : v' ≤ d;  c' : ∀ (x : YY), ∑ i, r (sl ψ i x) ≤ g' x
  exact ⟨_, _, a.add a', add_le_add b b', fun x => by rw [sum_add_distrib]; /-> x : YY  ⊢ ∑ x_1, q (sl ψ x_1 x) + ∑ x_1, r (sl ψ x_1 x) ≤ g x + g' x -/ exact add_le_add (c x) (c' x)⟩
lemma Low.sum (n) {q : ℕ → (Space → ℝ) → ℝ} {e : ℕ → ℝ} (h : ∀ i < n, Low ψ (q i) (e i)) : Low ψ (fun f => ∑ i ∈ range n, q i f) (∑ i ∈ range n, e i) := by
  induction n with
  --> h : ∀ i < 0, Low ψ (q i) (e i)  ⊢ Low ψ (fun f => ∑ i ∈ range 0, q i f) (∑ i ∈ range 0, e i)
  | zero => exact .of (by simp [HI])
  --> k : (∀ i < n, Low ψ (q i) (e i)) → Low ψ (fun f => ∑ i ∈ range n, q i f) (∑ i ∈ range n, e i)
  --> h : ∀ i < n + 1, Low ψ (q i) (e i)
  --> ⊢ Low ψ (fun f => ∑ i ∈ range (n + 1), q i f) (∑ i ∈ range (n + 1), e i)
  | succ n k => simp only [sum_range_succ]; /-> ⊢ Low ψ (fun f => ∑ i ∈ range n, q i f + q n f) (∑ i ∈ range n, e i + e n) -/ exact (k fun i hi => h i (by omega)).add (h n (by omega))
lemma Low.mono (h : Low ψ q e) (k : e ≤ d) : Low ψ q d := let ⟨g,v,a,b,c⟩ := h; ⟨g,v,a,b.trans k,c⟩
end
lemma Low.rs (ψ : Dec) (c : ℝ) (p u : NF) : Low ψ.1 (fun χ => c * (ip p.1 χ * ip u.1 χ)) (c * BB ψ (Rs univ p u ψ)) := by
  simp only [Rs, LinearMap.sum_apply, map_sum, mul_sum]; /-> ⊢ Low (↑ψ) (fun χ => c * (ip (↑p) χ * ip (↑u) χ)) (∑ i, c * (BB ψ) ((RR i p u) ψ)) -/ exact .of (.sum _ fun i _ => (RR_hi ..).cmul c)
def Kform (n : ℕ) (f : Space → ℝ) (p u : ℕ → Space → ℝ) (η : ℝ) (w : ℕ → ℝ) (χ : Space → ℝ) : ℝ :=
  ∑ i ∈ range n, (1 * (ip (p i) χ * ip (fun x => f x * u i x) χ) + (-1) * (ip (fun x => f x * p i x) χ * ip (u i) χ)
    + (-(2+η+1/η) * (w i)⁻¹) * (ip (u i) χ * ip (u i) χ)
    + ∑ j ∈ range n, ((-(1+η)/2 * ip (u i) (u j)) * (ip (p i) χ * ip (p j) χ) + ((1+η)/2 * ip (p i) (p j)) * (ip (u j) χ * ip (u i) χ)))
lemma Kthm {ψ : Dec} (P : Pauli 14 ψ.1) (n) (f : NF) (p u : ℕ → NF) {η} (hη : 0 < η) (w : ℕ → ℝ)
    (hp : ∀ i < n, 0 < w i ∧ ip (p i).1 (p i).1 ≤ 1) (hw : ∑ i ∈ range n, w i ≤ 1) (c : ℝ) :
    Low ψ.1 (Kform n f.1 (p · |>.1) (u · |>.1) η w) (1/2 * BB ((∑ i, MM i f) ψ - c • ψ) ((∑ i, MM i f) ψ - c • ψ)) := by
  refine (Low.sum n fun i _ => (((Low.rs ψ _ (p i) (f*u i)).add (.rs ψ _ (f*p i) (u i))).add (.rs ψ _ (u i) (u i))).add
    (.sum n fun j _ => (Low.rs ψ _ (p i) (p j)).add (.rs ψ _ (u j) (u i)))).mono ?_
  --> ⊢ ∑ i ∈ range n, (1 * (BB ψ) ((Rs univ (p i) (f * u i)) ψ) + -1 * (BB ψ) ((Rs univ (f * p i) (u i)) ψ) + -(2 + η + 1 / η) * (w i)⁻¹ * (BB ψ) ((Rs univ (u i) (u i)) ψ) + ∑ i_1 ∈ range n, (-(1 + η) / 2 * ip ((fun x => ↑(u x)) i) ((fun x => ↑(u x)) i_1) * (BB ψ) ((Rs univ (p i) (p i_1)) ψ) + (1 + η) / 2 * ip ((fun x => ↑(p x)) i) ((fun x => ↑(p x)) i_1) * (BB ψ) ((Rs univ (u i_1) (u i)) ψ))) ≤ 1 / 2 * …
  let b (i) := Rs univ (p i) (u i) ψ
  obtain ⟨B,hB⟩ : ∃ B, B = ∑ i ∈ range n, b i := ⟨_, rfl⟩
  obtain ⟨D,hD⟩ : ∃ D, D = ∑ i ∈ range n, Rs univ (u i) (p i) ψ := ⟨_, rfl⟩
  have e1 := sumc (n := n) fun i _ => Ms_cm f (p i) (u i) ψ
  --> e1 : ∑ i ∈ range n, (BB ((∑ i, MM i f) ψ)) ((Rs univ (u i) (p i)) ψ) = ∑ i ∈ range n, ((BB ((∑ i, MM i f) ψ)) ((Rs univ (p i) (u i)) ψ) + ((BB ψ) ((Rs univ (p i) (f * u i)) ψ) - (BB ψ) ((Rs univ (f * p i) (u i)) ψ)))
  rw [sum_add_distrib, ← map_sum, ← map_sum, ← hD, ← hB] at e1
  --> e1 : (BB ((∑ i, MM i f) ψ)) D = (BB ((∑ i, MM i f) ψ)) B + ∑ x ∈ range n, ((BB ψ) ((Rs univ (p x) (f * u x)) ψ) - (BB ψ) ((Rs univ (f * p x) (u x)) ψ))
  have e2 := sumc (n := n) fun i _ => sumc (n := n) fun j _ => Rs_cm (p i) (u i) (p j) (u j) ψ
  --> e2 : ∑ i ∈ range n, ∑ i_1 ∈ range n, (BB ((Rs univ (u i) (p i)) ψ)) ((Rs univ (u i_1) (p i_1)) ψ) = ∑ i ∈ range n, ∑ i_1 ∈ range n, ((BB ((Rs univ (p i) (u i)) ψ)) ((Rs univ (p i_1) (u i_1)) ψ) + (ip ↑(u i) ↑(u i_1) * (BB ψ) ((Rs univ (p i) (p i_1)) ψ) - ip ↑(p i) ↑(p i_1) * (BB ψ) ((Rs univ (u i_1) (u i)) ψ)))
  simp only [sum_add_distrib, ← map_sum, ← LinearMap.map_sum₂] at e2
  --> e2 : (BB (∑ x ∈ range n, (Rs univ (u x) (p x)) ψ)) (∑ x ∈ range n, (Rs univ (u x) (p x)) ψ) = (BB (∑ x ∈ range n, (Rs univ (p x) (u x)) ψ)) (∑ x ∈ range n, (Rs univ (p x) (u x)) ψ) + ∑ x ∈ range n, ∑ x_1 ∈ range n, (ip ↑(u x) ↑(u x_1) * (BB ψ) ((Rs univ (p x) (p x_1)) ψ) - ip ↑(p x) ↑(p x_1) * (BB ψ) ((Rs univ (u x_1) (u x)) ψ))
  rw [← hD, ← hB] at e2
  --> e2 : (BB D) D = (BB B) B + …
  have e3 : BB ψ D = BB ψ B := by rw [hD, hB, map_sum, map_sum]; /-> ⊢ ∑ x ∈ range n, (BB ψ) ((Rs univ (u x) (p x)) ψ) = ∑ x ∈ range n, (BB ψ) (b x) -/ exact sumc fun i _ => by rw [BB_comm, Rs_adj]
  have e4 := suml (n := n) (f := fun i => 2 * BB B (b i)) (g := fun i => w i * BB B B + 2 * ((w i)⁻¹ * BB ψ (Rs univ (u i) (u i) ψ))) fun i hi => by
    --> i : ℕ;  hi : i < n
    --> ⊢ 2 * (BB B) (b i) ≤ w i * (BB B) B + 2 * ((w i)⁻¹ * (BB ψ) ((Rs univ (u i) (u i)) ψ))
    have w0 := (hp i hi).1
    --> w0 : 0 < w i
    have := BB_nn (w i • B - b i)
    --> this : 0 ≤ (BB (w i • B - b i)) (w i • B - b i)
    simp only [map_sub, map_smul, LinearMap.sub_apply, LinearMap.smul_apply, smul_eq_mul, BB_comm (b i) B] at this
    --> this : 0 ≤ w i * (w i * (BB B) B - (BB B) (b i)) - (w i * (BB B) (b i) - (BB (b i)) (b i))
    have k : BB (b i) (b i) ≤ _ := pauli1 P (p i) (u i) (hp i hi).2
    --> k : (BB (b i)) (b i) ≤ 2 * (BB ψ) ((Rs univ (u i) (u i)) ψ)
    field_simp; /-> ⊢ 2 * (BB B) (b i) * w i ≤ w i ^ 2 * (BB B) B + 2 * (BB ψ) ((Rs univ (u i) (u i)) ψ) -/ linarith
  --> e4 : ∑ i ∈ range n, 2 * (BB B) (b i) ≤ ∑ i ∈ range n, (w i * (BB B) B + 2 * ((w i)⁻¹ * (BB ψ) ((Rs univ (u i) (u i)) ψ)))
  rw [sum_add_distrib, ← mul_sum, ← mul_sum, ← sum_mul, ← map_sum, ← hB] at e4
  --> e4 : 2 * (BB B) B ≤ (∑ i ∈ range n, w i) * (BB B) B + 2 * ∑ i ∈ range n, (w i)⁻¹ * (BB ψ) ((Rs univ (u i) (u i)) ψ)
  have e5 : BB B B ≤ 2 * ∑ i ∈ range n, (w i)⁻¹ * BB ψ (Rs univ (u i) (u i) ψ) := by linarith [mul_le_of_le_one_left (BB_nn B) hw]
  have e6 := mul_le_mul_of_nonneg_left e5 (show 0 ≤ 2+η+1/η by positivity)
  --> e6 : (2 + η + 1 / η) * (BB B) B ≤ (2 + η + 1 / η) * (2 * ∑ i ∈ range n, (w i)⁻¹ * (BB ψ) ((Rs univ (u i) (u i)) ψ))
  generalize (∑ i, MM i f) ψ = A at *
  --> A : ↥Dec;  e1 : (BB A) D = (BB A) B + …  ⊢ … ≤ 1 / 2 * (BB (A - c • ψ)) (A - c • ψ)
  have s1 := BB_nn (A - c • ψ - (D - B))
  --> s1 : 0 ≤ (BB (A - c • ψ - (D - B))) (A - c • ψ - (D - B))
  have s2 : 0 ≤ η * BB D D + 2 * BB D B + 1/η * BB B B := by
    have := BB_nn (η • D + B)
    --> this : 0 ≤ (BB (η • D + B)) (η • D + B)
    simp only [map_add, map_smul, LinearMap.add_apply, LinearMap.smul_apply, smul_eq_mul, BB_comm B D] at this
    --> this : 0 ≤ η * (η * (BB D) D + (BB D) B) + (η * (BB D) B + (BB B) B)
    field_simp; /-> ⊢ 0 * η ≤ η * (η * (BB D) D + 2 * (BB D) B) + (BB B) B -/ linarith
  simp only [map_sub, map_smul, LinearMap.sub_apply, LinearMap.smul_apply, smul_eq_mul, BB_comm B D, BB_comm D A, BB_comm B A, BB_comm D ψ, BB_comm B ψ, e3,
    sum_add_distrib, sum_sub_distrib, mul_assoc, ← mul_sum] at s1 e1 e2 ⊢
  --> s1 : 0 ≤ (BB A) A - c * (BB ψ) A - ((BB A) D - (BB A) B) - c * ((BB A) ψ - c * (BB ψ) ψ - ((BB ψ) B - (BB ψ) B)) - ((BB A) D - c * (BB ψ) B - ((BB D) D - (BB D) B) - ((BB A) B - c * (BB ψ) B - ((BB D) B - (BB B) B)))
  --> e1 : (BB A) D = (BB A) B + (∑ x ∈ range n, … - ∑ x ∈ range n, …)
  --> e2 : (BB D) D = (BB B) B + (∑ x ∈ range n, ∑ x_1 ∈ range n, … - ∑ x ∈ range n, ∑ x_1 ∈ range n, …)
  --> ⊢ 1 * ∑ i ∈ range n, … + -1 * ∑ i ∈ range n, … + -(2 + η + 1 / η) * ∑ i ∈ range n, (w i)⁻¹ * (BB ψ) ((Rs univ (u i) (u i)) ψ) + (-(1 + η) / 2 * ∑ i ∈ range n, ∑ i_1 ∈ range n, ip ↑(u i) ↑(u i_1) * (BB ψ) ((Rs univ (p i) (p i_1)) ψ) + (1 + η) / 2 * ∑ i ∈ range n, ∑ i_1 ∈ range n, ip ↑(p i) ↑(p i_1) * (BB ψ) ((Rs univ (u i_1) (u i)) ψ)) ≤ 1 / 2 * ((BB A) A - c * (BB ψ) A - c * ((BB A) ψ - c * (BB ψ) ψ))
  linear_combination s1/2 + s2/2 + e6/2 - e1 + (1+η)/2*e2
structure St (ψ : XX → ℝ) : Prop where
  c : ContDiff ℝ (⊤ : ℕ∞) ψ
  s : HasCompactSupport ψ
  p : Pauli 14 ψ
  n : ∫ x, ψ x^2 = 1
section
variable {ψ : XX → ℝ} (S : St ψ)
include S
lemma St.dom {W : XX → ℝ} (c : Continuous W) (p : ∀ x, 0 < W x) : ∃ C ≥ 0, ∀ x, |ψ x| ≤ C * W x := by
  obtain ⟨C,h⟩ := (S.c.continuous.mul (c.inv₀ fun x => (p x).ne')).bounded_above_of_compact_support S.s.mul_right
  --> C : ℝ;  h : ∀ (x : XX), ‖(ψ * W⁻¹) x‖ ≤ C
  refine ⟨C, (norm_nonneg _).trans (h 0), fun x => (div_le_iff₀ (p x)).1 ?_⟩
  --> x : XX  ⊢ |ψ x| / W x ≤ C
  simpa [abs_of_pos (p x), div_eq_mul_inv] using h x
lemma St.dec : ψ ∈ Dec := by
  refine ⟨S.c.continuous, S.dom ?_ ?_⟩ <;> unfold WT
  --> ⊢ Continuous fun x => ∏ i, wt (x i)
  · have : Continuous wt := Continuous.inv₀ (by fun_prop) fun x => by positivity
    fun_prop
  --> ⊢ ∀ (x : XX), 0 < ∏ i, wt (x i)
  · exact fun x => prod_pos fun _ _ => wt_pos _
lemma St.hi : HI (fun x => ψ x^2) 1 := ⟨.of_integral_ne_zero (by simp [S.n]), S.n⟩
lemma St.slc (i x) : Sm (sl ψ i x) ∧ HasCompactSupport (sl ψ i x) := by
  have e : sl ψ i x = ψ ∘ update (i.insertNth 0 x) i := by ext y; /-> y : Space  ⊢ sl ψ i x y = (ψ ∘ update (i.insertNth 0 x) i) y -/ simp [sl]
  have : HasCompactSupport (sl ψ i x) := e ▸ S.s.comp_isClosedEmbedding (isClosedEmbedding_update _ _)
  exact ⟨.cs (e ▸ S.c.comp (contDiff_update _ _ _)) this, this⟩
lemma St.fin {q e} (h : Low ψ q e) (n) (κ : ℝ) (l : ℕ → ℝ) (p : ℕ → Space → ℝ) (hp : ∀ i < n, Nice (p i) ∧ ip (p i) (p i) ≤ 1 ∧ 0 ≤ l i)
    (hq : ∀ χ, Sm χ → HasCompactSupport χ → 0 ≤ q χ + κ * ip χ χ + ∑ i ∈ range n, l i * (ip (p i) χ * ip (p i) χ)) :
    0 ≤ e + 28*κ + ∑ i ∈ range n, l i * 2 := by
  have N := S.hi; simp only [sq] at N
  --> N : HI (fun x => ψ x * ψ x) 1
  have a : Low ψ (fun χ => κ * ip χ χ) (28*κ) := .of ((HI.sum univ fun i _ => (N.sl i).cmul κ).cg (fun _ => rfl) (by simp))
  obtain ⟨g,v,a,b,c⟩ := (h.add a).add (.sum n fun i hi => (Low.rs ⟨ψ,S.dec⟩ (l i) ⟨p i,(hp i hi).1⟩ ⟨p i,(hp i hi).1⟩).mono
    (mul_le_mul_of_nonneg_left (pauli2 S.p ((BB_hi _ _).2.symm.trans N.2) _ (hp i hi).2.1) (hp i hi).2.2) :
      Low ψ (fun χ => ∑ i ∈ range n, l i * (ip (p i) χ * ip (p i) χ)) (∑ i ∈ range n, l i * 2))
  --> g : YY → ℝ;  v : ℝ;  a : HI g v;  b : v ≤ e + 28 * κ + ∑ i ∈ range n, l i * 2
  --> c : ∀ (x : YY), ∑ i, (fun f => q f + κ * ip f f + ∑ i ∈ range n, l i * (ip (p i) f * ip (p i) f)) (sl ψ i x) ≤ g x
  refine le_trans ?_ b; rw [← a.2]
  --> ⊢ 0 ≤ ∫ (x : YY), g x
  exact integral_nonneg fun x => (sum_nonneg fun i _ => hq _ (S.slc i x).1 (S.slc i x).2).trans (c x)
end
/-- The potential `W` dominates the one-body form `q`. -/
def Dom (W : XX → ℝ) (q : (Space → ℝ) → ℝ) : Prop := ∀ ψ, St ψ → ∃ e, HI (fun x => W x * ψ x^2) e ∧ Low ψ q e
lemma Dom.add {W V q r} (h : Dom W q) (k : Dom V r) : Dom (fun x => W x + V x) (fun f => q f + r f) := fun ψ S => by
  --> ⊢ ∃ e, HI (fun x => (fun x => W x + V x) x * ψ x ^ 2) e ∧ Low ψ (fun f => q f + r f) e
  obtain ⟨e,a,b⟩ := h ψ S; obtain ⟨d,a',b'⟩ := k ψ S
  --> e : ℝ;  a : HI (fun x => W x * ψ x ^ 2) e;  b : Low ψ q e;  d : ℝ;  a' : HI (fun x => V x * ψ x ^ 2) d
  --> b' : Low ψ r d
  exact ⟨e+d, (a.add a').cg (fun _ => by ring) rfl, b.add b'⟩
lemma Dom.sum (n) {W : ℕ → XX → ℝ} {q : ℕ → (Space → ℝ) → ℝ} (h : ∀ i < n, Dom (W i) (q i)) : Dom (fun x => ∑ i ∈ range n, W i x) (fun f => ∑ i ∈ range n, q i f) := fun ψ S => by
  --> ⊢ ∃ e, HI (fun x => (fun x => ∑ i ∈ range n, W i x) x * ψ x ^ 2) e ∧ Low ψ (fun f => ∑ i ∈ range n, q i f) e
  choose! e a b using fun i hi => h i hi ψ S
  --> e : ℕ → ℝ;  a : ∀ i < n, HI (fun x => W i x * ψ x ^ 2) (e i);  b : ∀ i < n, Low ψ (q i) (e i)
  exact ⟨_, (HI.sum _ fun i hi => a i (mem_range.1 hi)).cg (fun _ => sum_mul ..) rfl, .sum n b⟩
lemma Dom.K (n) {f} {p u : ℕ → Space → ℝ} (a : Nice f) (b : ∀ i, Nice (p i)) (d : ∀ i, Nice (u i)) {η} (hη : 0 < η) (w : ℕ → ℝ)
    (hp : ∀ i < n, 0 < w i ∧ ip (p i) (p i) ≤ 1) (hw : ∑ i ∈ range n, w i ≤ 1) (c : ℝ) :
    Dom (fun x => (∑ i, f (x i) - c)^2/2) (Kform n f p u η w) := fun ψ S => by
  --> ⊢ ∃ e, HI (fun x => (fun x => (∑ i, f (x i) - c) ^ 2 / 2) x * ψ x ^ 2) e ∧ Low ψ (Kform n f p u η w) e
  refine ⟨_, ((BB_hi _ _).cmul (1/2)).cg (fun x => ?_) rfl, Kthm (ψ := ⟨ψ,S.dec⟩) S.p n ⟨f,a⟩ (fun i => ⟨_,b i⟩) (fun i => ⟨_,d i⟩) hη w hp hw c⟩
  --> x : XX
  --> ⊢ … = 1 / 2 * (↑((∑ i, MM i ⟨f, a⟩) ⟨ψ, ⋯⟩ - c • ⟨ψ, ⋯⟩) x * ↑((∑ i, MM i ⟨f, a⟩) ⟨ψ, ⋯⟩ - c • ⟨ψ, ⋯⟩) x)
  simp only [LinearMap.sum_apply, Submodule.coe_sub, Submodule.coe_sum, Submodule.coe_smul, Pi.sub_apply, Finset.sum_apply, MM_ap, Pi.smul_apply, smul_eq_mul, ← sum_mul]; /-> ⊢ (∑ i, f (x i) - c) ^ 2 / 2 * ψ x ^ 2 = 1 / 2 * (((∑ i, f (x i)) * ψ x - c * ψ x) * ((∑ i, f (x i)) * ψ x - c * ψ x)) -/ ring
lemma Low.pot {ψ : XX → ℝ} {V : Space → ℝ} (h : ∀ i, Integrable fun x : XX => V (x i) * ψ x^2) :
    ∃ e, HI (fun x : XX => (∑ i, V (x i)) * ψ x^2) e ∧ Low ψ (fun χ => ∫ y, V y * χ y^2) e :=
  ⟨_, (HI.sum univ fun i _ => .of (h i)).cg (fun _ => sum_mul ..) rfl, .of (.sum _ fun i _ => ((HI.of (h i)).sl i).cg (fun x => by simp [sl]) rfl)⟩
def PD (ψ : XX → ℝ) (i : Fin 28) (k : Fin 3) (x : XX) : ℝ := fderiv ℝ ψ x (Pi.single i (EuclideanSpace.single k 1))
lemma St.kin {ψ} (S : St ψ) : ∃ e, HI (kinetic (fun _ => 1) ψ) e ∧ Low ψ (fun χ => 1/2 * DD χ χ) e := by
  have I (i k) : Integrable fun x => PD ψ i k x * PD ψ i k x :=
    have c : Continuous (PD ψ i k) := (S.c.continuous_fderiv (by simp)).clm_apply continuous_const
    (c.mul c).integrable_of_hasCompactSupport (S.s.fderiv_apply ℝ _).mul_left
  refine ⟨_, (HI.sum univ fun i _ => (HI.sum univ fun k _ => .of (I i k)).cmul (1/2)).cg (fun _ => ?_) rfl,
    .of (.sum _ fun i _ => .cmul _ (.sum _ fun k _ => ((HI.of (I i k)).sl i).cg (fun x => ?_) rfl))⟩
  --> x✝ : XX  ⊢ kinetic (fun x => 1) ψ x✝ = ∑ i, 1 / 2 * ∑ i_1, PD ψ i i_1 x✝ * PD ψ i i_1 x✝
  · simp only [kinetic, mul_sum, PD]; congr! 2; /-> x✝¹ : Fin 28;  a✝¹ : x✝¹ ∈ univ;  x✝ : Fin 3;  a✝ : x✝ ∈ univ  ⊢ (fderiv ℝ ψ x✝²) (Pi.single x✝¹ (EuclideanSpace.single x✝ 1)) ^ 2 / (2 * 1) = 1 / 2 * ((fderiv ℝ ψ x✝²) (Pi.single x✝¹ (EuclideanSpace.single x✝ 1)) * (fderiv ℝ ψ x✝²) (Pi.single x✝¹ (EuclideanSpace.single x✝ 1))) -/ ring
  --> i : Fin 28;  x✝¹ : i ∈ univ;  k : Fin 3;  x✝ : k ∈ univ;  x : YY
  --> ⊢ ip (pd k (sl ψ i x)) (pd k (sl ψ i x)) = ∫ (y : Space), PD ψ i k (i.insertNth y x) * PD ψ i k (i.insertNth y x)
  · have e : sl ψ i x = ψ ∘ update (i.insertNth 0 x) i := by ext y; simp [sl]
    have d (y) : pd k (sl ψ i x) y = PD ψ i k (i.insertNth y x) := by
      rw [pd, e, ((S.c.differentiable (by simp) _).hasFDerivAt.comp y (hasFDerivAt_update (𝕜 := ℝ) (E := fun _ : Fin 28 => Space) (i := i) _ y)).fderiv]
      --> ⊢ (fderiv ℝ ψ (update (i.insertNth 0 x) i y) ∘SL ContinuousLinearMap.pi (Pi.single i (ContinuousLinearMap.id ℝ Space))) (EuclideanSpace.single k 1) = PD ψ i k (i.insertNth y x)
      simp only [PD, ContinuousLinearMap.comp_apply, Fin.update_insertNth]; congr 1; ext1 j
      --> j : Fin 28
      --> ⊢ (ContinuousLinearMap.pi …) (EuclideanSpace.single k 1) j = Pi.single i (EuclideanSpace.single k 1) j
      by_cases h : j = i <;> simp [h]
    simp only [ip, d]
end
end
section
open MeasureTheory Real Finset Filter Topology
noncomputable section
lemma HI.pi {n} {f : Fin n → Space → ℝ} {v : Fin n → ℝ} (h : ∀ i, HI (f i) (v i)) : HI (fun x : Fin n → Space => ∏ i, f i (x i)) (∏ i, v i) := …  -- left out, as it's much like another proof
lemma prod_er {n} (i : Fin (n+1)) (f : Fin (n+1) → ℝ) : ∏ k, (if k = i then 1 else f k) = ∏ k, f (i.succAbove k) := by
  rw [Fin.prod_univ_succAbove _ i]; simp
lemma HI.pi1 {n} {f : Fin n → Space → ℝ} {v : Fin n → ℝ} (h : ∀ i, HI (f i) (v i)) (i) {g : Space → ℝ} {u} (k : HI g u) :
    HI (fun x : Fin n → Space => g (x i) * ∏ k ∈ univ.erase i, f k (x k)) (u * ∏ k ∈ univ.erase i, v k) := by
  have := HI.pi (f := fun k y => if k = i then g y else f k y) (v := fun k => if k = i then u else v k) fun j => by split_ifs; exact k; exact h j
  simpa [prod_ite, filter_ne', filter_eq'] using this
lemma HI.pi2 {n} {f : Fin (n+2) → Space → ℝ} {v : Fin (n+2) → ℝ} (h : ∀ i, HI (f i) (v i)) {i j} (ne : j ≠ i) (a : GS (f i)) (b : GS (f j)) :
    HI (fun x : Fin (n+2) → Space => (∏ k, f k (x k)) / ‖x i - x j‖) (Co (f i) (f j) * ∏ k, if k = i then 1 else if k = j then 1 else v k) := by
  obtain ⟨j,rfl⟩ := Fin.exists_succAbove_eq ne
  --> j : Fin (n + 1);  ne : i.succAbove j ≠ i;  b : GS (f (i.succAbove j))
  --> ⊢ HI (fun x => (∏ k, f k (x k)) / ‖x i - x (i.succAbove j)‖) (Co (f i) (f (i.succAbove j)) * ∏ k, if k = i then 1 else if k = i.succAbove j then 1 else v k)
  have m1 : MeasurePreserving (Prod.map (id : Space → Space) (ins j).symm) := (MeasurePreserving.id volume).prod (ins_mp j).symm
  refine (((((a.co b).prod (HI.pi fun k => h (i.succAbove (j.succAbove k)))).mp volume_preserving_prodAssoc.symm).mp m1).mp (ins_mp i).symm).cg (fun x => ?_) ?_
  --> x : Fin (n + 1 + 1) → Space  ⊢ (long)
  · rw [Fin.prod_univ_succAbove _ i, Fin.prod_univ_succAbove _ j, ← mul_assoc, mul_div_right_comm]; rfl
  --> ⊢ … = Co (f i) (f (i.succAbove j)) * ∏ i_1, v (i.succAbove (j.succAbove i_1))
  · simp only [prod_er, Fin.succAbove_right_inj]
lemma St.sing {ψ} (S : St ψ) {r : XX → ℝ} (m : Measurable r) (p : ∀ x, 0 ≤ r x)
    (h : Integrable fun x : XX => (∏ k, G 1 0 (x k) * G 1 0 (x k)) / r x) : Integrable fun x => 1/r x * ψ x^2 := by
  obtain ⟨C,_,c⟩ := S.dom (W := fun x => ∏ k, G 1 0 (x k)) (by fun_prop) fun x => prod_pos fun _ _ => G_pos ..
  --> C : ℝ;  left✝ : C ≥ 0;  c : ∀ (x : XX), |ψ x| ≤ C * ∏ k, G 1 0 (x k)
  have := S.c.continuous
  --> this : Continuous ψ
  refine (h.const_mul (C^2)).mono' (Measurable.aestronglyMeasurable (by fun_prop)) (.of_forall fun x => ?_)
  --> x : XX  ⊢ ‖1 / r x * ψ x ^ 2‖ ≤ C ^ 2 * ((∏ k, G 1 0 (x k) * G 1 0 (x k)) / r x)
  have := p x
  --> this : 0 ≤ r x
  rw [norm_of_nonneg (by positivity), ← sq_abs (ψ x), prod_mul_distrib]; grw [c x]; apply le_of_eq; /-> ⊢ 1 / r x * (C * ∏ k, G 1 0 (x k)) ^ 2 = C ^ 2 * (((∏ x_1, G 1 0 (x x_1)) * ∏ x_1, G 1 0 (x x_1)) / r x) -/ ring
lemma gg1 : GS fun x => G 1 0 x * G 1 0 x := (GS.g one_pos 0).mul (.g one_pos 0)
def Vee (x : XX) : ℝ := ∑ i, ∑ j ∈ Iio i, 1/‖x i - x j‖
lemma St.ee {ψ} (S : St ψ) : Integrable fun x => Vee x * ψ x^2 := by
  simp only [Vee, sum_mul]
  --> ⊢ Integrable (fun x => ∑ x_1, ∑ i < x_1, 1 / ‖x x_1 - x i‖ * ψ x ^ 2) volume
  exact integrable_finset_sum _ fun i _ => integrable_finset_sum _ fun j hj => S.sing (by fun_prop) (fun _ => norm_nonneg _)
    (HI.pi2 (n := 26) (fun _ => .of gg1.n.int) (mem_Iio.1 hj).ne gg1 gg1).1
lemma St.en {ψ} (S : St ψ) (i A) : Integrable fun x : XX => 1/‖x i - A‖ * ψ x^2 := by
  refine S.sing (by fun_prop) (fun _ => norm_nonneg _) ((HI.pi1 (fun _ => .of gg1.n.int) i (gg1.nu A)).cg (fun x => ?_) rfl).1
  --> x : Fin 28 → Space
  --> ⊢ (∏ k, G 1 0 (x k) * G 1 0 (x k)) / ‖x i - A‖ = G 1 0 (x i) * G 1 0 (x i) / ‖x i - A‖ * ∏ k ∈ univ.erase i, G 1 0 (x k) * G 1 0 (x k)
  rw [← mul_prod_erase _ _ (mem_univ i)]; /-> ⊢ (G 1 0 (x i) * G 1 0 (x i) * ∏ x_1 ∈ univ.erase i, G 1 0 (x x_1) * G 1 0 (x x_1)) / ‖x i - A‖ = … -/ ring
lemma sum_Iio {n} (f : Fin n → Fin n → ℝ) (h : ∀ i j, f i j = f j i) : ∑ i, ∑ j ∈ Iio i, f i j = (∑ i, ∑ j, f i j - ∑ i, f i i)/2 := …  -- left out, as it's much like another proof
lemma cutoff {ψ V : XX → ℝ} {E k v N : ℝ} (c : ContDiff ℝ (⊤ : ℕ∞) ψ) (P : Pauli 14 ψ)
    (hN : HI (fun x => ψ x^2) N) (N0 : 0 < N) (hk : HI (kinetic (fun _ => 1) ψ) k) (hv : HI (fun x => V x * ψ x^2) v)
    (h : ∀ φ, St φ → E ≤ ∫ x, (kinetic (fun _ => 1) φ x + V x * φ x^2)) : E ≤ (k+v)/N := by
  let b : ContDiffBump (0 : Space) := ⟨1,2,one_pos,one_lt_two⟩
  obtain ⟨B,Bc,Bs,B0,Bp⟩ : ∃ B : XX → ℝ, ContDiff ℝ (⊤ : ℕ∞) B ∧ HasCompactSupport B ∧ B 0 = 1 ∧ ∀ x (σ : Equiv.Perm (Fin 28)), B (x ∘ σ) = B x := by
    refine ⟨fun x => ∏ i, b (x i), contDiff_prod fun i _ => b.contDiff.comp (by fun_prop), ?_, prod_eq_one fun i _ => b.one_of_mem_closedBall (by simp [b]), fun x σ => Equiv.prod_comp σ fun i => b (x i)⟩
    --> ⊢ HasCompactSupport fun x => ∏ i, ↑b (x i)
    refine .intro (isCompact_univ_pi fun _ => b.hasCompactSupport) fun x hx => ?_
    --> x : XX;  hx : x ∉ Set.univ.pi fun x => tsupport ↑b  ⊢ ∏ i, ↑b (x i) = 0
    obtain ⟨i,hi⟩ := not_forall.1 (mt Set.mem_univ_pi.2 hx)
    --> i : Fin 28;  hi : x i ∉ tsupport ↑b
    exact prod_eq_zero (mem_univ i) (image_eq_zero_of_notMem_tsupport hi)
  obtain ⟨C,hC⟩ := Bc.continuous.bounded_above_of_compact_support Bs
  --> C : ℝ;  hC : ∀ (x : XX), ‖B x‖ ≤ C
  have pc {f : XX → ℝ} (c : ContDiff ℝ (⊤ : ℕ∞) f) (i k) : Continuous (PD f i k) := (c.continuous_fderiv (by simp)).clm_apply continuous_const
  choose D hD using fun i k => (pc Bc i k).bounded_above_of_compact_support (Bs.fderiv_apply ℝ _)
  --> D : Fin 28 → Fin 3 → ℝ;  hD : ∀ (i : Fin 28) (k : Fin 3) (x : XX), ‖PD B i k x‖ ≤ D i k
  have c1 := pc Bc; have c2 := pc c; have c3 := Bc.continuous; have c4 := c.continuous
  --> c1 : ∀ (i : Fin 28) (k : Fin 3), Continuous (PD B i k)
  --> c2 : ∀ (i : Fin 28) (k : Fin 3), Continuous (PD ψ i k);  c3 : Continuous B;  c4 : Continuous ψ
  have sq' {a b : ℝ} (h : ‖a‖ ≤ b) : a^2 ≤ b^2 := by rw [← sq_abs a]; gcongr; /-> ⊢ |a| ≤ b -/ exact h
  have L1 {f : XX → ℝ} {u} (h : HI f u) : (∀ t : ℝ, Integrable fun x => B (t • x)^2 * f x) ∧ Tendsto (fun t : ℝ => ∫ x, B (t • x)^2 * f x) (𝓝 0) (𝓝 u) := by
    have m (t : ℝ) : AEStronglyMeasurable (fun x => B (t • x)^2 * f x) := (Continuous.aestronglyMeasurable (by fun_prop)).mul h.1.1
    have d (t : ℝ) : ∀ᵐ x, ‖B (t • x)^2 * f x‖ ≤ C^2 * ‖f x‖ := .of_forall fun x => by rw [norm_mul, norm_pow]; gcongr; /-> t : ℝ;  x : XX  ⊢ ‖B (t • x)‖ ≤ C -/ apply hC
    refine ⟨fun t => (h.1.norm.const_mul _).mono' (m t) (d t), ?_⟩
    --> ⊢ Tendsto (fun t => ∫ (x : XX), B (t • x) ^ 2 * f x) (𝓝 0) (𝓝 u)
    simpa [B0, h.2] using (continuous_of_dominated m d (h.1.norm.const_mul _) (.of_forall fun x => by fun_prop)).tendsto 0
  let K (t : ℝ) (x : XX) := ∑ i, ∑ k, (B (t • x) * PD ψ i k x + ψ x * (t * PD B i k (t • x)))^2/2
  have Km (t) : AEStronglyMeasurable (K t) := Continuous.aestronglyMeasurable (by simp only [K]; /-> t : ℝ  ⊢ Continuous fun x => ∑ i, ∑ k, (B (t • x) * PD ψ i k x + ψ x * (t * PD B i k (t • x))) ^ 2 / 2 -/ fun_prop)
  have Ki := ((hk.cmul (2*C^2)).add (hN.cmul (∑ i, ∑ k, D i k^2))).1
  --> Ki : Integrable (fun x => 2 * C ^ 2 * kinetic (fun x => 1) ψ x + (∑ i, ∑ k, D i k ^ 2) * ψ x ^ 2) volume
  have Kb : ∀ᶠ t in 𝓝 (0:ℝ), ∀ᵐ x, ‖K t x‖ ≤ 2*C^2 * kinetic (fun _ => 1) ψ x + (∑ i, ∑ k, D i k^2) * ψ x^2 := by
    filter_upwards [eventually_abs_sub_lt (0:ℝ) one_pos] with t ht; refine .of_forall fun x => ?_
    --> t : ℝ;  ht : |t - 0| < 1;  x : XX
    simp only [K]; rw [norm_of_nonneg (by positivity)]
    --> ⊢ ∑ i, ∑ k, (B (t • x) * PD ψ i k x + ψ x * (t * PD B i k (t • x))) ^ 2 / 2 ≤ …
    simp only [kinetic, mul_sum, sum_mul, ← sum_add_distrib]; gcongr with i _ k _
    --> hk : HI (kinetic (fun x => 1) ψ) k✝;  i : Fin 28;  a✝¹ : i ∈ univ;  k : Fin 3;  a✝ : k ∈ univ
    --> ⊢ … ≤ 2 * C ^ 2 * ((fderiv ℝ ψ x) (Pi.single i (EuclideanSpace.single k 1)) ^ 2 / (2 * 1)) + D i k ^ 2 * ψ x ^ 2
    have a := mul_le_mul_of_nonneg_right (sq' (hC (t • x))) (sq_nonneg (PD ψ i k x))
    --> a : B (t • x) ^ 2 * PD ψ i k x ^ 2 ≤ C ^ 2 * PD ψ i k x ^ 2
    have b := mul_le_mul_of_nonneg_right (sq' (a := t * PD B i k (t • x)) (b := D i k) (by
      --> ⊢ ‖t * PD B i k (t • x)‖ ≤ D i k
      rw [norm_mul]; exact (mul_le_of_le_one_left (norm_nonneg _) (by simpa using ht.le)).trans (hD ..))) (sq_nonneg (ψ x))
    --> b : (t * PD B i k (t • x)) ^ 2 * ψ x ^ 2 ≤ D i k ^ 2 * ψ x ^ 2
    rw [← PD]; /-> ⊢ … ≤ 2 * C ^ 2 * (PD ψ i k x ^ 2 / (2 * 1)) + D i k ^ 2 * ψ x ^ 2 -/ linarith [sq_nonneg (B (t • x) * PD ψ i k x - ψ x * (t * PD B i k (t • x)))]
  --> Kb : ∀ᶠ (t : ℝ) in 𝓝 0, ∀ᵐ (x : XX), ‖K t x‖ ≤ 2 * C ^ 2 * kinetic (fun x => 1) ψ x + (∑ i, ∑ k, D i k ^ 2) * ψ x ^ 2
  have L2 := (continuousAt_of_dominated (.of_forall Km) Kb Ki (.of_forall fun x => Continuous.continuousAt (by simp only [K]; fun_prop))).tendsto
  --> L2 : Tendsto (fun x => ∫ (a : XX), K x a ∂volume) (𝓝 0) (𝓝 (∫ (a : XX), K 0 a ∂volume))
  rw [show K 0 = kinetic (fun _ => 1) ψ by ext x; simp [K, B0, kinetic, PD], hk.2] at L2
  --> L2 : Tendsto (fun x => ∫ (a : XX), K x a ∂volume) (𝓝 0) (𝓝 k)
  refine ge_of_tendsto (((L2.add (L1 hv).2).div (L1 hN).2 N0.ne').mono_left (nhdsWithin_le_nhds (s := {0}ᶜ))) (eventually_nhdsWithin_iff.2 ?_)
  --> ⊢ ∀ᶠ (x : ℝ) in 𝓝 0, x ∈ {0}ᶜ → E ≤ ((fun x => ∫ (a : XX), K x a ∂volume + ∫ (x_1 : XX), B (x • x_1) ^ 2 * (V x_1 * ψ x_1 ^ 2)) / fun t => ∫ (x : XX), B (t • x) ^ 2 * ψ x ^ 2) x
  filter_upwards [Kb, (L1 hN).2.eventually_const_lt N0] with t kb n0 (t0 : t ≠ 0)
  --> t : ℝ
  --> kb : ∀ᵐ (x : XX), ‖K t x‖ ≤ 2 * C ^ 2 * kinetic (fun x => 1) ψ x + (∑ i, ∑ k, D i k ^ 2) * ψ x ^ 2
  --> n0 : 0 < ∫ (x : XX), B (t • x) ^ 2 * ψ x ^ 2;  t0 : t ≠ 0
  --> ⊢ E ≤ ((fun x => ∫ (a : XX), K x a ∂volume + ∫ (x_1 : XX), B (x • x_1) ^ 2 * (V x_1 * ψ x_1 ^ 2)) / fun t => ∫ (x : XX), B (t • x) ^ 2 * ψ x ^ 2) t
  rw [Pi.div_apply]
  --> ⊢ E ≤ (∫ (a : XX), K t a ∂volume + ∫ (x : XX), B (t • x) ^ 2 * (V x * ψ x ^ 2)) / ∫ (x : XX), B (t • x) ^ 2 * ψ x ^ 2
  obtain ⟨a,ha⟩ : ∃ a, a^2 = (∫ x, B (t • x)^2 * ψ x^2)⁻¹ := ⟨_, sq_sqrt (inv_pos.2 n0).le⟩
  refine (h (fun x => a * (B (t • x) * ψ x)) ⟨by fun_prop, (Bs.comp_smul t0).mul_right.mul_left, fun i j n s x => ?_, ?_⟩).trans (le_of_eq ?_)
  --> i j : Fin 28;  n : i ≠ j;  s : ↑i < 14 ↔ ↑j < 14;  x : Fin 28 → Space
  --> ⊢ a * (B (t • x ∘ ⇑(Equiv.swap i j)) * ψ (x ∘ ⇑(Equiv.swap i j))) = -(a * (B (t • x) * ψ x))
  · rw [P i j n s, show B (t • x ∘ Equiv.swap i j) = _ from Bp (t • x) _]; /-> ⊢ a * (B (t • x) * -ψ x) = -(a * (B (t • x) * ψ x)) -/ ring
  --> ⊢ ∫ (x : XX), (a * (B (t • x) * ψ x)) ^ 2 = 1
  · simp only [mul_pow, integral_const_mul, ha, inv_mul_cancel₀ n0.ne']
  --> ⊢ ∫ (x : Fin 28 → Space), kinetic (fun x => 1) (fun x => a * (B (t • x) * ψ x)) x + V x * (a * (B (t • x) * ψ x)) ^ 2 = …
  · rw [div_eq_inv_mul, ← ha, ← integral_add (Ki.mono' (Km t) kb) ((L1 hv).1 t), ← integral_const_mul]
    --> ⊢ … = ∫ (a_1 : Fin 28 → Space), a ^ 2 * (K t a_1 + B (t • a_1) ^ 2 * (V a_1 * ψ a_1 ^ 2))
    congr 1; ext x
    --> x : Fin 28 → Space  ⊢ … = a ^ 2 * (K t x + B (t • x) ^ 2 * (V x * ψ x ^ 2))
    have d : fderiv ℝ (fun x => a * (B (t • x) * ψ x)) x = _ := ((((Bc.differentiable (by simp) _).hasFDerivAt.comp x ((hasFDerivAt_id x).const_smul t)).mul (c.differentiable (by simp) x).hasFDerivAt).const_mul a).fderiv
    --> d : fderiv ℝ (fun x => a * (B (t • x) * ψ x)) x = a • ((B ∘ (t • id)) x • fderiv ℝ ψ x + ψ x • fderiv ℝ B ((t • id) x) ∘SL (t • ContinuousLinearMap.id ℝ (Fin 28 → Space)))
    simp only [kinetic, K, mul_add, mul_sum, d]; congr 1
    --> ⊢ ∑ x_1, ∑ x_2, (a • ((B ∘ (t • id)) x • fderiv ℝ ψ x + ψ x • fderiv ℝ B ((t • id) x) ∘SL (t • ContinuousLinearMap.id ℝ (Fin 28 → Space)))) (Pi.single x_1 (EuclideanSpace.single x_2 1)) ^ 2 / (2 * 1) = ∑ x_1, ∑ i, a ^ 2 * ((B (t • x) * PD ψ x_1 i x + ψ x * (t * PD B x_1 i (t • x))) ^ 2 / 2)
    · congr! 2; simp [PD]; /-> x✝¹ : Fin 28;  a✝¹ : x✝¹ ∈ univ;  x✝ : Fin 3;  a✝ : x✝ ∈ univ  ⊢ (a * (B (t • x) * (fderiv ℝ ψ x) (Pi.single x✝¹ (EuclideanSpace.single x✝ 1))) + a * (ψ x * (t * (fderiv ℝ B (t • x)) (Pi.single x✝¹ (EuclideanSpace.single x✝ 1))))) ^ 2 / 2 = a ^ 2 * ((B (t • x) * (fderiv ℝ ψ x) (Pi.single x✝¹ (EuclideanSpace.single x✝ 1)) + ψ x * (t * (fderiv ℝ B (t • x)) (Pi.single x✝¹ (EuclideanSpace.single x✝ 1)))) ^ 2 / 2) -/ ring
    --> ⊢ V x * (a * (B (t • x) * ψ x)) ^ 2 = a ^ 2 * (B (t • x) ^ 2 * (V x * ψ x ^ 2))
    · ring
abbrev PM := Equiv.Perm (Fin 28)
def SP (σ : PM) : Prop := ∀ i, (σ i).val < 14 ↔ i.val < 14
open Classical in
def sg (σ : PM) : ℝ := if SP σ then ((Equiv.Perm.sign σ : ℤ) : ℝ) else 0
lemma sg_swap (σ : PM) {i j : Fin 28} (n : i ≠ j) (s : i.val < 14 ↔ j.val < 14) : sg (σ * Equiv.swap i j) = - sg σ := by
  have a (σ : PM) (h : SP σ) : SP (σ * Equiv.swap i j) := fun k => by
    --> h : SP σ;  k : Fin 28  ⊢ ↑((σ * Equiv.swap i j) k) < 14 ↔ ↑k < 14
    rw [Equiv.Perm.mul_apply, h, Equiv.swap_apply_def]; /-> ⊢ ↑(if k = i then j else if k = j then i else k) < 14 ↔ ↑k < 14 -/ grind
  have : SP (σ * Equiv.swap i j) ↔ SP σ := ⟨fun h => by simpa using a _ h, a σ⟩
  by_cases h : SP σ <;> simp [sg, this, h, n]
lemma perm_two {σ τ : PM} {i j} (h : ∀ k, k ≠ i → k ≠ j → σ k = τ k) : τ = σ ∨ τ = σ * Equiv.swap i j := by
  obtain ⟨ρ,rfl⟩ : ∃ ρ, τ = σ * ρ := ⟨σ⁻¹*τ, by simp⟩
  --> ⊢ σ * ρ = σ ∨ σ * ρ = σ * Equiv.swap i j
  simp only [Equiv.Perm.mul_apply, Equiv.apply_eq_iff_eq] at h
  --> h : ∀ (k : Fin 28), k ≠ i → k ≠ j → k = ρ k
  have a := h (ρ i); have b := h (ρ j); have c := @Equiv.injective _ _ ρ i j
  --> a : ρ i ≠ i → ρ i ≠ j → ρ i = ρ (ρ i);  b : ρ j ≠ i → ρ j ≠ j → ρ j = ρ (ρ j);  c : ρ i = ρ j → i = j
  simp only [Equiv.apply_eq_iff_eq] at a b
  --> a : ρ i ≠ i → ρ i ≠ j → i = ρ i;  b : ρ j ≠ i → ρ j ≠ j → j = ρ j
  by_cases e : ρ i = i
  --> e : ρ i = i
  · left; ext1 k; simp only [Equiv.Perm.mul_apply, Equiv.apply_eq_iff_eq]; /-> k : Fin 28  ⊢ ρ k = k -/ grind
  --> e : ¬ρ i = i
  · right; congr 1; ext1 k; rw [Equiv.swap_apply_def]; /-> k : Fin 28  ⊢ ρ k = if k = i then j else if k = j then i else k -/ grind
lemma slater (p : Fin 28 → Space → ℝ) (g : ∀ i, GS (p i)) (o : ∀ i j : Fin 28, (i.val < 14 ↔ j.val < 14) → ip (p i) (p j) = if i = j then 1 else 0)
    (V : Space → ℝ) (v : (Space → ℝ) → ℝ) (hV : ∀ f, GS f → HI (fun x => V x * f x) (v f)) (E c : ℝ)
    (h : ∀ φ, St φ → E ≤ ∫ x, (kinetic (fun _ => 1) φ x + (Vee x + ∑ i, V (x i) + c) * φ x^2)) :
    E ≤ 1/2 * ∑ i, DD (p i) (p i) + (∑ i, ∑ j, (Co (fun x => p i x * p i x) (fun x => p j x * p j x) -
      if (i.val < 14 ↔ j.val < 14) then Co (fun x => p i x * p j x) (fun x => p j x * p i x) else 0))/2 + ∑ i, v (fun x => p i x * p i x) + c := by
  obtain ⟨U,hU⟩ : ∃ U : Finset PM, ∀ σ, σ ∈ U := ⟨univ, mem_univ⟩
  let ψ (x : XX) := ∑ σ ∈ U, sg σ * ∏ i, p (σ i) (x i)
  let N := ∑ σ ∈ U, sg σ^2
  have N0 : 0 < N := sum_pos' (fun _ _ => sq_nonneg _) ⟨1, hU 1, by simp [sg, SP]⟩
  have O (a b) := (g a).n.hi (g b).n
  --> O : ∀ (a b : Fin 28), HI (fun x => p a x * p b x) (ip (p a) (p b))
  have ex {W : XX → ℝ} {A : PM → XX → ℝ} {w : PM → PM → ℝ} {e : PM → ℝ} (h : ∀ σ τ, HI (fun x => W x * (A σ x * A τ x)) (w σ τ))
      (k : ∀ σ, SP σ → ∑ τ ∈ U, sg τ * w σ τ = sg σ * e σ) : HI (fun x => W x * (∑ σ ∈ U, sg σ * A σ x)^2) (∑ σ ∈ U, sg σ^2 * e σ) := by
    refine (HI.sum U fun σ _ => (HI.sum U fun τ _ => (h σ τ).cmul (sg τ)).cmul (sg σ)).cg (fun x => ?_) (sum_congr rfl fun σ _ => ?_)
    --> x : XX
    --> ⊢ W x * (∑ σ ∈ U, sg σ * A σ x) ^ 2 = ∑ i ∈ U, sg i * ∑ i_1 ∈ U, sg i_1 * (W x * (A i x * A i_1 x))
    · rw [sq, sum_mul_sum]; simp only [mul_sum]; congr! 2; /-> x✝¹ : PM;  a✝¹ : x✝¹ ∈ U;  x✝ : PM;  a✝ : x✝ ∈ U  ⊢ W x * (sg x✝¹ * A x✝¹ x * (sg x✝ * A x✝ x)) = sg x✝¹ * (sg x✝ * (W x * (A x✝¹ x * A x✝ x))) -/ ring
    --> σ : PM;  x✝ : σ ∈ U  ⊢ sg σ ^ 2 * e σ = sg σ * ∑ i ∈ U, sg i * w σ i
    · by_cases s : SP σ
      --> s : SP σ
      · rw [k σ s]; /-> ⊢ sg σ ^ 2 * e σ = sg σ * (sg σ * e σ) -/ ring
      --> s : ¬SP σ
      · simp [sg, s]
  have one (i) (W : Space → ℝ) (q : Fin 28 → Space → ℝ) (w : Fin 28 → Fin 28 → ℝ) (h : ∀ a b, HI (fun x => W x * (q a x * q b x)) (w a b)) :
      HI (fun x : XX => W (x i) * (∑ σ ∈ U, sg σ * (q (σ i) (x i) * ∏ k ∈ univ.erase i, p (σ k) (x k)))^2) (∑ σ ∈ U, sg σ^2 * w (σ i) (σ i)) := by
    refine ex (fun σ τ => (HI.pi1 (fun k => O (σ k) (τ k)) i (h (σ i) (τ i))).cg (fun x => by rw [prod_mul_distrib]; ring) rfl) fun σ s => ?_
    --> σ : PM;  s : SP σ
    --> ⊢ ∑ τ ∈ U, sg τ * (w (σ i) (τ i) * ∏ k ∈ univ.erase i, ip (p (σ k)) (p (τ k))) = sg σ * w (σ i) (σ i)
    rw [sum_eq_single_of_mem σ (hU σ)]
    --> ⊢ sg σ * (w (σ i) (σ i) * ∏ k ∈ univ.erase i, ip (p (σ k)) (p (σ k))) = sg σ * w (σ i) (σ i)
    · simp [o]
    --> ⊢ ∀ b ∈ U, b ≠ σ → sg b * (w (σ i) (b i) * ∏ k ∈ univ.erase i, ip (p (σ k)) (p (b k))) = 0
    · intro τ _ n
      --> τ : PM;  a✝ : τ ∈ U;  n : τ ≠ σ
      --> ⊢ sg τ * (w (σ i) (τ i) * ∏ k ∈ univ.erase i, ip (p (σ k)) (p (τ k))) = 0
      by_cases t : SP τ; swap; /-> t : ¬SP τ -/ simp [sg, t]
      --> t : SP τ
      obtain ⟨k,a,b⟩ : ∃ k, k ≠ i ∧ σ k ≠ τ k := by
        by_contra! h; have := perm_two (i := i) (j := i) fun k a _ => h k a
        --> h : ∀ (k : Fin 28), k ≠ i → σ k = τ k;  this : τ = σ ∨ τ = σ * Equiv.swap i i  ⊢ False
        exact this.elim n fun e => n (by rw [e]; ext1; /-> e : τ = σ * Equiv.swap i i  ⊢ (σ * Equiv.swap i i) x✝ = σ x✝ -/ simp)
      rw [prod_eq_zero (mem_erase.2 ⟨a, mem_univ k⟩) (by rw [o _ _ ((s k).trans (t k).symm), if_neg b])]; /-> ⊢ sg τ * (w (σ i) (τ i) * 0) = 0 -/ simp
  have tot (w : Fin 28 → ℝ) : ∑ i, ∑ σ ∈ U, sg σ^2 * w (σ i) = N * ∑ i, w i := by
    rw [sum_comm]; /-> ⊢ ∑ y ∈ U, ∑ x, sg y ^ 2 * w (y x) = N * ∑ i, w i -/ simp only [← mul_sum, Equiv.sum_comp, N, sum_mul]
  have mp (σ : PM) (x : XX) (i) : p (σ i) (x i) * ∏ k ∈ univ.erase i, p (σ k) (x k) = ∏ k, p (σ k) (x k) := mul_prod_erase _ (fun k => p (σ k) (x k)) (mem_univ i)
  have hN : HI (fun x => ψ x^2) N := (one 0 (fun _ => 1) p _ fun a b => (O a b).cmul 1).cg (fun x => by simp only [mp, one_mul, ψ]) (by simp [o,N])
  have hv : HI (fun x : XX => (∑ i, V (x i)) * ψ x^2) (N * ∑ i, v fun x => p i x * p i x) :=
    (HI.sum univ fun i _ => one i V p _ fun a b => hV _ ((g a).mul (g b))).cg (fun x => by simp only [mp, sum_mul, ψ]) (tot _).symm
  have hk : HI (kinetic (fun _ => 1) ψ) (1/2 * (N * ∑ i, DD (p i) (p i))) := by
    refine ((HI.sum univ fun i _ => HI.sum univ fun k _ => one i (fun _ => 1) (fun a => pd k (p a)) _ fun a b => (((g a).sm.p k).hi ((g b).sm.p k)).cmul 1).cmul (1/2)).cg (fun x => ?_) ?_
    --> x : XX
    --> ⊢ kinetic (fun x => 1) ψ x = 1 / 2 * ∑ i, ∑ i_1, 1 * (∑ σ ∈ U, sg σ * (pd i_1 (p (σ i)) (x i) * ∏ k ∈ univ.erase i, p (σ k) (x k))) ^ 2
    · have d : fderiv ℝ ψ x = _ := (HasFDerivAt.fun_sum (u := U) fun σ _ => (HasFDerivAt.finset_prod (u := univ) fun i _ => ((g (σ i)).sm.d _).hasFDerivAt.comp x (hasFDerivAt_apply (𝕜 := ℝ) i x)).const_mul (sg σ)).fderiv
      --> d : fderiv ℝ ψ x = ∑ i ∈ U, sg i • ∑ i_1, (∏ j ∈ univ.erase i_1, (p (i j) ∘ fun f => f j) x) • fderiv ℝ (p (i i_1)) (x i_1) ∘SL ContinuousLinearMap.proj i_1
      simp only [kinetic, mul_sum, show ∀ a : ℝ, a/(2*1) = 1/2*(1*a) from fun _ => by ring]
      --> ⊢ ∑ x_1, ∑ x_2, 1 / 2 * (1 * (fderiv ℝ ψ x) (Pi.single x_1 (EuclideanSpace.single x_2 1)) ^ 2) = ∑ x_1, ∑ i, 1 / 2 * (1 * (∑ σ ∈ U, sg σ * (pd i (p (σ x_1)) (x x_1) * ∏ k ∈ univ.erase x_1, p (σ k) (x k))) ^ 2)
      congr! 5 with i _ k _
      --> i : Fin 28;  a✝¹ : i ∈ univ;  k : Fin 3;  a✝ : k ∈ univ
      --> ⊢ (fderiv ℝ ψ x) (Pi.single i (EuclideanSpace.single k 1)) = ∑ σ ∈ U, sg σ * (pd k (p (σ i)) (x i) * ∏ k ∈ univ.erase i, p (σ k) (x k))
      rw [d, ContinuousLinearMap.sum_apply]; congr! 1 with σ
      --> σ : PM;  a✝ : σ ∈ U
      --> ⊢ (sg σ • ∑ i, (∏ j ∈ univ.erase i, (p (σ j) ∘ fun f => f j) x) • fderiv ℝ (p (σ i)) (x i) ∘SL ContinuousLinearMap.proj i) … = …
      rw [ContinuousLinearMap.smul_apply, ContinuousLinearMap.sum_apply, sum_eq_single i (fun j _ n => by simp [n]) (by simp)]
      --> ⊢ sg σ • (… • …) … = …
      simp [pd, mul_comm]
    --> ⊢ 1 / 2 * (N * ∑ i, DD (p i) (p i)) = 1 / 2 * ∑ i, ∑ i_1, ∑ σ ∈ U, sg σ ^ 2 * (1 * ip (pd i_1 (p (σ i))) (pd i_1 (p (σ i))))
    · rw [← tot]; congr! 2; rw [sum_comm]; /-> x✝ : Fin 28;  a✝ : x✝ ∈ univ  ⊢ ∑ σ ∈ U, sg σ ^ 2 * DD (p (σ x✝)) (p (σ x✝)) = ∑ y ∈ U, ∑ x, sg y ^ 2 * (1 * ip (pd x (p (y x✝))) (pd x (p (y x✝)))) -/ simp only [DD, mul_sum, one_mul]
  --> hk : HI (kinetic (fun x => 1) ψ) (1 / 2 * (N * ∑ i, DD (p i) (p i)))
  let J (i j : Fin 28) := Co (fun x => p i x * p i x) (fun x => p j x * p j x) -
      if (i.val < 14 ↔ j.val < 14) then Co (fun x => p i x * p j x) (fun x => p j x * p i x) else 0
  have two {i j} (n : j ≠ i) : HI (fun x : XX => 1/‖x i - x j‖ * ψ x^2) (∑ σ ∈ U, sg σ^2 * J (σ i) (σ j)) := by
    refine ex (fun σ τ => (HI.pi2 (n := 26) (fun k => O (σ k) (τ k)) n ((g _).mul (g _)) ((g _).mul (g _))).cg (fun x => by rw [prod_mul_distrib]; ring) rfl) fun σ s => ?_
    --> σ : PM;  s : SP σ
    --> ⊢ ∑ τ ∈ U, sg τ * ((Co (fun x => p (σ i) x * p (τ i) x) fun x => p (σ j) x * p (τ j) x) * ∏ k, if k = i then 1 else if k = j then 1 else ip (p (σ k)) (p (τ k))) = sg σ * J (σ i) (σ j)
    rw [sum_eq_add_of_mem σ (σ * Equiv.swap i j) (hU _) (hU _) (by simp [n.symm])]
    --> ⊢ sg σ * ((Co (fun x => p (σ i) x * p (σ i) x) fun x => p (σ j) x * p (σ j) x) * ∏ k, if k = i then 1 else if k = j then 1 else ip (p (σ k)) (p (σ k))) + sg (σ * Equiv.swap i j) * ((Co (fun x => p (σ i) x * p ((σ * Equiv.swap i j) i) x) fun x => p (σ j) x * p ((σ * Equiv.swap i j) j) x) * ∏ k, if k = i then 1 else if k = j then 1 else ip (p (σ k)) (p ((σ * Equiv.swap i j) k))) = sg σ * J (σ i) (σ j)
    · rw [prod_eq_one (fun k _ => by simp [o]), prod_eq_one (fun k _ => by split_ifs with a b <;> simp [o _ _ Iff.rfl, Equiv.swap_apply_of_ne_of_ne, *])]
      --> ⊢ sg σ * (… * 1) + sg (σ * Equiv.swap i j) * (… * 1) = sg σ * J (σ i) (σ j)
      simp only [J, s i, s j, Equiv.Perm.mul_apply, Equiv.swap_apply_left, Equiv.swap_apply_right]
      --> ⊢ … + sg (σ * Equiv.swap i j) * ((Co (fun x => p (σ i) x * p (σ j) x) fun x => p (σ j) x * p (σ i) x) * 1) = sg σ * ((Co (fun x => p (σ i) x * p (σ i) x) fun x => p (σ j) x * p (σ j) x) - if ↑i < 14 ↔ ↑j < 14 then Co (fun x => p (σ i) x * p (σ j) x) fun x => p (σ j) x * p (σ i) x else 0)
      split_ifs with e
      --> e : ↑i < 14 ↔ ↑j < 14  ⊢ … = sg σ * (… - …)
      · rw [sg_swap σ n.symm e]; /-> ⊢ … + -sg σ * … = … -/ ring
      --> e : ¬(↑i < 14 ↔ ↑j < 14)  ⊢ … = sg σ * (… - 0)
      · rw [show sg (σ * Equiv.swap i j) = 0 from if_neg fun t => e (by simpa [s i] using t j)]; /-> ⊢ sg σ * ((Co (fun x => p (σ i) x * p (σ i) x) fun x => p (σ j) x * p (σ j) x) * 1) + 0 * ((Co (fun x => p (σ i) x * p (σ j) x) fun x => p (σ j) x * p (σ i) x) * 1) = sg σ * ((Co (fun x => p (σ i) x * p (σ i) x) fun x => p (σ j) x * p (σ j) x) - 0) -/ ring
    --> ⊢ ∀ c ∈ U, c ≠ σ ∧ c ≠ σ * Equiv.swap i j → sg c * ((Co (fun x => p (σ i) x * p (c i) x) fun x => p (σ j) x * p (c j) x) * ∏ k, if k = i then 1 else if k = j then 1 else ip (p (σ k)) (p (c k))) = 0
    · intro τ _ m
      --> τ : PM;  a✝ : τ ∈ U;  m : τ ≠ σ ∧ τ ≠ σ * Equiv.swap i j
      --> ⊢ sg τ * ((Co (fun x => p (σ i) x * p (τ i) x) fun x => p (σ j) x * p (τ j) x) * ∏ k, if k = i then 1 else if k = j then 1 else ip (p (σ k)) (p (τ k))) = 0
      by_cases t : SP τ; swap; simp [sg, t]
      --> t : SP τ
      obtain ⟨k,a,b,c⟩ : ∃ k, k ≠ i ∧ k ≠ j ∧ σ k ≠ τ k := by by_contra! h; /-> h : ∀ (k : Fin 28), k ≠ i → k ≠ j → σ k = τ k  ⊢ False -/ exact (perm_two h).elim m.1 m.2
      rw [prod_eq_zero (mem_univ k) (by simp [o _ _ ((s k).trans (t k).symm),a,b,c])]; /-> ⊢ sg τ * ((Co (fun x => p (σ i) x * p (τ i) x) fun x => p (σ j) x * p (τ j) x) * 0) = 0 -/ simp
  have he : HI (fun x => Vee x * ψ x^2) (N * ((∑ i, ∑ j, J i j)/2)) := by
    refine (HI.sum univ fun i _ => HI.sum (Iio i) fun j hj => two (mem_Iio.1 hj).ne).cg (fun x => by simp only [Vee, sum_mul]) ?_
    --> ⊢ N * ((∑ i, ∑ j, J i j) / 2) = ∑ i, ∑ i_1 < i, ∑ σ ∈ U, sg σ ^ 2 * J (σ i) (σ i_1)
    simp only [sum_comm (t := U), ← mul_sum, N, sum_mul]; congr! 2 with σ
    --> σ : PM;  a✝ : σ ∈ U  ⊢ (∑ i, ∑ j, J i j) / 2 = ∑ i, ∑ i_1 < i, J (σ i) (σ i_1)
    rw [sum_Iio _ fun i j => by simp only [J]; rw [Co_comm]; congr 1; /-> i j : Fin 28  ⊢ (if ↑(σ i) < 14 ↔ ↑(σ j) < 14 then Co (fun x => p (σ i) x * p (σ j) x) fun x => p (σ j) x * p (σ i) x else 0) = if ↑(σ j) < 14 ↔ ↑(σ i) < 14 then Co (fun x => p (σ j) x * p (σ i) x) fun x => p (σ i) x * p (σ j) x else 0 -/ exact if_congr Iff.comm (Co_comm _ _) rfl]
    --> ⊢ (∑ i, ∑ j, J i j) / 2 = (∑ i, ∑ j, J (σ i) (σ j) - ∑ i, J (σ i) (σ i)) / 2
    simp only [show ∀ i, J i i = 0 by simp [J], sum_const_zero, sub_zero, Equiv.sum_comp σ (J _)]
    --> ⊢ (∑ i, ∑ j, J i j) / 2 = (∑ x, ∑ i, J (σ x) i) / 2
    rw [Equiv.sum_comp σ fun i => ∑ j, J i j]
  refine (cutoff (ψ := ψ) ?_ ?_ hN N0 hk (((he.add hv).add (hN.cmul c)).cg (fun x => by ring) rfl) h).trans (le_of_eq ?_)
  --> ⊢ ContDiff ℝ (↑⊤) ψ
  · exact ContDiff.sum fun σ _ => contDiff_const.mul (contDiff_prod fun i _ => (g _).sm.c.comp (by fun_prop))
  --> ⊢ Pauli 14 ψ
  · intro i j n s x; simp only [ψ, ← sum_neg_distrib]
    --> i j : Fin 28;  n : i ≠ j;  s : ↑i < 14 ↔ ↑j < 14;  x : Fin 28 → Space
    --> ⊢ ∑ σ ∈ U, sg σ * ∏ i_1, p (σ i_1) ((x ∘ ⇑(Equiv.swap i j)) i_1) = ∑ x_1 ∈ U, -(sg x_1 * ∏ i, p (x_1 i) (x i))
    refine sum_equiv (Equiv.mulRight (Equiv.swap i j)) (by simp [hU]) fun σ _ => ?_
    --> σ : PM;  x✝ : σ ∈ U
    --> ⊢ … = -(sg ((Equiv.mulRight (Equiv.swap i j)) σ) * ∏ i_1, p (((Equiv.mulRight (Equiv.swap i j)) σ) i_1) (x i_1))
    rw [← Equiv.prod_comp (Equiv.swap i j)]; /-> ⊢ sg σ * ∏ i_1, p (σ ((Equiv.swap i j) i_1)) ((x ∘ ⇑(Equiv.swap i j)) ((Equiv.swap i j) i_1)) = … -/ simp [sg_swap σ n s]
  --> ⊢ (1 / 2 * (N * ∑ i, DD (p i) (p i)) + ((N * ((∑ i, ∑ j, J i j) / 2) + N * ∑ i, v fun x => p i x * p i x) + c * N)) / N = …
  · rw [div_eq_iff N0.ne']; simp only [J]; ring
end
end
section
open MeasureTheory Real Finset Filter Topology Numerics
noncomputable section
lemma zsk (a b : ℝ) [Decidable (a = 0)] : (if a = 0 then 0 else a * b) = a * b := by split_ifs <;> simp [*]
lemma sum_dm (m n : ℕ) (f : ℕ → ℕ → ℝ) : ∑ u ∈ range (m*n), f (u/n) (u%n) = ∑ i ∈ range m, ∑ j ∈ range n, f i j := by
  induction m with
  | zero => simp
  | succ m h =>
    rw [Nat.succ_mul, sum_range_add, sum_range_succ, h]; congr 1
    refine sumc fun j hj => ?_
    rw [add_comm, Nat.add_mul_div_right _ _ (by omega), Nat.add_mul_mod_self_right, Nat.div_eq_of_lt hj, Nat.mod_eq_of_lt hj, zero_add]
lemma sum_win {n o l : ℕ} (h : o+l ≤ n) (f : ℕ → ℝ) (z : ∀ p < n, (o ≤ p ∧ p < o+l) ∨ f p = 0) : ∑ p ∈ range n, f p = ∑ p ∈ range l, f (p+o) := by
  rw [← sum_subset (s₁ := Ico o (o+l)) (by intro x; simp; omega) fun p a b => (z p (mem_range.1 a)).resolve_left (by simpa using b), sum_Ico_eq_sum_range]
  --> ⊢ ∑ k ∈ range (o + l - o), f (o + k) = ∑ p ∈ range l, f (p + o)
  simp [add_comm]
lemma sum_lt {m n : ℕ} (h : m ≤ n) (f : ℕ → ℝ) : ∑ i ∈ range n, (if i < m then f i else 0) = ∑ i ∈ range m, f i := by
  rw [← sum_filter]; congr 1; ext; simp; omega
lemma sum_sp (m n : ℕ) {f : ℕ → ℝ} (g h : ℕ → ℝ) (a : ∀ i < m, f i = g i) (b : ∀ i < n, f (m+i) = h i) : ∑ i ∈ range (m+n), f i = ∑ i ∈ range m, g i + ∑ i ∈ range n, h i := by
  rw [sum_range_add, sumc a, sumc b]
lemma sup_bd {n} {c a : ℕ → ℝ} {l d : ℝ} (hl : 0 < l) (hd : 0 ≤ d) (ha : ∀ i < n, 0 < a i)
    (h : ∑ u ∈ range n, c u * ∑ v ∈ range n, c v * ((l + a u * a v/l)/(a u + a v)) ≤ d^2) {s} (hs : 0 ≤ s) : |∑ u ∈ range n, c u * exp (-a u * s)| ≤ d := by
  let F (s : ℝ) := ∑ u ∈ range n, ∑ v ∈ range n, c u * c v * ((l + a u * a v/l)/(a u + a v) - 1) * exp (-(a u + a v)*s)
  have D (s) : HasDerivAt F (-((∑ u ∈ range n, c u * (l - a u) * exp (-a u*s))^2/l)) s := by
    refine (HasDerivAt.fun_sum fun u _ => HasDerivAt.fun_sum fun v _ => (((hasDerivAt_id' s).const_mul _).exp).const_mul _).congr_deriv ?_
    --> ⊢ ∑ i ∈ range n, ∑ i_1 ∈ range n, c i * c i_1 * ((l + a i * a i_1 / l) / (a i + a i_1) - 1) * (rexp (-(a i + a i_1) * s) * (-(a i + a i_1) * 1)) = -…
    rw [sq, sum_mul_sum]; simp only [sum_div, ← sum_neg_distrib]
    --> ⊢ … = ∑ x ∈ range n, ∑ x_1 ∈ range n, -(c x * (l - a x) * rexp (-a x * s) * (c x_1 * (l - a x_1) * rexp (-a x_1 * s)) / l)
    refine sumc fun u hu => sumc fun v hv => ?_
    --> u : ℕ;  hu : u < n;  v : ℕ;  hv : v < n
    --> ⊢ c u * c v * ((l + a u * a v / l) / (a u + a v) - 1) * (rexp (-(a u + a v) * s) * (-(a u + a v) * 1)) = -(c u * (l - a u) * rexp (-a u * s) * (c v * (l - a v) * rexp (-a v * s)) / l)
    have := add_pos (ha u hu) (ha v hv)
    --> this : 0 < a u + a v
    rw [show -(a u+a v)*s = -a u*s + -a v*s by ring, exp_add]; field_simp; /-> ⊢ -(c u * c v * (l ^ 2 + a u * a v - l * (a u + a v))) = -(c u * c v * (l - a u) * (l - a v)) -/ ring
  have A : Antitone F := antitone_of_hasDerivAt_nonpos D fun s => neg_nonpos.2 (by positivity)
  have L : Tendsto F atTop _ := tendsto_finset_sum _ fun u hu => tendsto_finset_sum _ fun v hv => (tendsto_exp_atBot.comp
    (tendsto_id.const_mul_atTop_of_neg (neg_lt_zero.2 (add_pos (ha u (mem_range.1 hu)) (ha v (mem_range.1 hv)))))).const_mul _
  --> L : Tendsto F atTop (𝓝 (∑ c_1 ∈ range n, ∑ c_2 ∈ range n, c c_1 * c c_2 * ((l + a c_1 * a c_2 / l) / (a c_1 + a c_2) - 1) * 0))
  let K (s : ℝ) := ∑ u ∈ range n, ∑ v ∈ range n, c u * (c v * ((l + a u * a v/l)/(a u + a v))) * exp (-(a u + a v)*s)
  have D2 (s) : HasDerivAt K (-(l*(∑ u ∈ range n, c u * exp (-a u*s))^2 + (∑ u ∈ range n, c u * a u * exp (-a u*s))^2/l)) s := by
    refine (HasDerivAt.fun_sum fun u _ => HasDerivAt.fun_sum fun v _ => (((hasDerivAt_id' s).const_mul _).exp).const_mul _).congr_deriv ?_
    --> ⊢ ∑ i ∈ range n, ∑ i_1 ∈ range n, c i * (c i_1 * ((l + a i * a i_1 / l) / (a i + a i_1))) * (rexp (-(a i + a i_1) * s) * (-(a i + a i_1) * 1)) = -…
    rw [sq, sq, sum_mul_sum, sum_mul_sum]; simp only [sum_div, mul_sum, ← sum_add_distrib, ← sum_neg_distrib]
    --> ⊢ … = ∑ x ∈ range n, ∑ x_1 ∈ range n, -(l * (c x * rexp (-a x * s) * (c x_1 * rexp (-a x_1 * s))) + c x * a x * rexp (-a x * s) * (c x_1 * a x_1 * rexp (-a x_1 * s)) / l)
    refine sumc fun u hu => sumc fun v hv => ?_
    --> u : ℕ;  hu : u < n;  v : ℕ;  hv : v < n
    --> ⊢ c u * (c v * ((l + a u * a v / l) / (a u + a v))) * (rexp (-(a u + a v) * s) * (-(a u + a v) * 1)) = -(l * (c u * rexp (-a u * s) * (c v * rexp (-a v * s))) + c u * a u * rexp (-a u * s) * (c v * a v * rexp (-a v * s)) / l)
    have := add_pos (ha u hu) (ha v hv)
    --> this : 0 < a u + a v
    rw [show -(a u+a v)*s = -a u*s + -a v*s by ring, exp_add]; /-> ⊢ … * (rexp (-a u * s) * rexp (-a v * s) * (-(a u + a v) * 1)) = … -/ field_simp
  have B : K s ≤ K 0 := antitone_of_hasDerivAt_nonpos D2 (fun s => neg_nonpos.2 (by positivity)) hs
  have p := A.le_of_tendsto L s
  --> p : ∑ c_1 ∈ range n, ∑ c_2 ∈ range n, c c_1 * c c_2 * ((l + a c_1 * a c_2 / l) / (a c_1 + a c_2) - 1) * 0 ≤ F s
  have e : (∑ u ∈ range n, c u * exp (-a u * s))^2 = K s - F s := by
    simp only [K, F, sq, sum_mul_sum, ← sum_sub_distrib]; refine sumc fun u _ => sumc fun v _ => ?_
    --> u : ℕ;  x✝¹ : u < n;  v : ℕ;  x✝ : v < n
    --> ⊢ c u * rexp (-a u * s) * (c v * rexp (-a v * s)) = c u * (c v * ((l + a u * a v / l) / (a u + a v))) * rexp (-(a u + a v) * s) - c u * c v * ((l + a u * a v / l) / (a u + a v) - 1) * rexp (-(a u + a v) * s)
    rw [show -(a u+a v)*s = -a u*s + -a v*s by ring, exp_add]; /-> ⊢ … = … * (rexp (-a u * s) * rexp (-a v * s)) - … * (rexp (-a u * s) * rexp (-a v * s)) -/ ring
  have : K 0 ≤ d^2 := by simpa [K, mul_sum] using h
  simp only [mul_zero, sum_const_zero] at p
  --> p : 0 ≤ F s
  exact abs_le_of_sq_le_sq (by linarith) hd
lemma th_der (x) : HasDerivAt th (42840*(x^2*(1-x)^6)^2*(1-x)) x := by
  refine (HasDerivAt.fun_sum fun p _ => (hasDerivAt_pow (p+5) x).const_mul (tc p)).congr_deriv ?_
  --> ⊢ ∑ i ∈ range 14, tc i * (↑(i + 5) * x ^ (i + 5 - 1)) = 42840 * (x ^ 2 * (1 - x) ^ 6) ^ 2 * (1 - x)
  simp [sum_range_succ, tc]; ring
lemma th_mono {x y : ℝ} (h : x ≤ y) (k : y ≤ 1) : th x ≤ th y :=
  monotoneOn_of_hasDerivWithinAt_nonneg (convex_Iic 1) (fun x _ => (th_der x).continuousAt.continuousWithinAt) (fun x _ => (th_der x).hasDerivWithinAt)
    (fun x hx => mul_nonneg (by positivity) (sub_nonneg.2 (Set.mem_Iic.1 (interior_subset hx)))) (h.trans k) k h
def RB (B : ℕ) : Space := pt (R B)
lemma pt0 (f) : pt f 0 = f 0 := rfl
lemma pt1 (f) : pt f 1 = f 1 := rfl
lemma pt2 (f) : pt f 2 = f 2 := rfl
lemma mm_eq (n c s) : mm n c s = mo n c s := by
  induction n using Nat.twoStepInduction with
  --> ⊢ mm 0 c s = mo 0 c s
  | zero => rw [mm]; /-> ⊢ (if 0 = 0 then 1 else if 0 = 1 then c else c * mm (0 - 1) c s + ↑(0 - 1) * s * mm (0 - 2) c s) = mo 0 c s -/ simp [mo]
  --> ⊢ mm 1 c s = mo 1 c s
  | one => rw [mm]; /-> ⊢ (if 1 = 0 then 1 else if 1 = 1 then c else c * mm (1 - 1) c s + ↑(1 - 1) * s * mm (1 - 2) c s) = mo 1 c s -/ simp [mo]
  --> a : mm n c s = mo n c s;  b : mm (n + 1) c s = mo (n + 1) c s  ⊢ mm (n + 2) c s = mo (n + 2) c s
  | more n a b => rw [mm]; /-> ⊢ (if n + 2 = 0 then 1 else if n + 2 = 1 then c else c * mm (n + 2 - 1) c s + ↑(n + 2 - 1) * s * mm (n + 2 - 2) c s) = mo (n + 2) c s -/ simp [mo,a,b]
lemma mo_sc (n) {s : ℝ} (h : 0 ≤ s) : mo n 0 s = m1 n * √s^n := by
  rw [m1, mm_eq]
  --> ⊢ mo n 0 s = mo n 0 1 * √s ^ n
  induction n using Nat.twoStepInduction with
  --> ⊢ mo 0 0 s = mo 0 0 1 * √s ^ 0
  | zero => simp [mo]
  --> ⊢ mo 1 0 s = mo 1 0 1 * √s ^ 1
  | one => simp [mo]
  --> a : mo n 0 s = mo n 0 1 * √s ^ n;  b : mo (n + 1) 0 s = mo (n + 1) 0 1 * √s ^ (n + 1)
  --> ⊢ mo (n + 2) 0 s = mo (n + 2) 0 1 * √s ^ (n + 2)
  | more n a b => simp only [mo, a, pow_add, sq_sqrt h]; /-> ⊢ 0 * mo (n + 1) 0 s + (↑n + 1) * s * (mo n 0 1 * √s ^ n) = (0 * mo (n + 1) 0 1 + (↑n + 1) * 1 * mo n 0 1) * (√s ^ n * s) -/ ring
def PY (A : Space) (p : ℕ) : Space → ℝ := LC (yn p) (yc p) fun t => mon A (ye p t 0) (ye p t 1) (ye p t 2)
lemma Nice.py {f} (h : Nice f) (A p) : Nice fun x => PY A p x * f x := by
  simp only [PY, LC, sum_mul, mul_assoc]; /-> ⊢ Nice fun x => ∑ x_1 ∈ range (yn p), yc p x_1 * (_root_.mon A (ye p x_1 0) (ye p x_1 1) (ye p x_1 2) x * f x) -/ exact .sum fun _ _ => (h.mon ..).cmul _
lemma PY0 (H : Facts) (A x) : PY A 0 x = 1 := by
  obtain ⟨a,b,c,d⟩ := H.hy0
  --> a : 0 < npol;  b : yn 0 = 1;  c : yd 0 = 0;  d : yc 0 0 = 1
  have := H.hyd 0 a 0 (by omega)
  --> this : ye 0 0 0 + ye 0 0 1 + ye 0 0 2 = yd 0
  simp only [c, Nat.add_eq_zero_iff] at this
  --> this : (ye 0 0 0 = 0 ∧ ye 0 0 1 = 0) ∧ ye 0 0 2 = 0
  simp [PY, LC, b, d, mon, this]
lemma mon_hi {a} (h : 0 < a) (A c i j k) : HI (fun x => mon A i j k x * G a c x) (mass a * (mo i (c 0 - A 0) (1/(2*a)) * mo j (c 1 - A 1) (1/(2*a)) * mo k (c 2 - A 2) (1/(2*a)))) :=
  ⟨((G_nice h c).mon ..).int, mon_int h ..⟩
lemma HI.ex {n c} {f : ℕ → Space → ℝ} (g : Space → ℝ) {F : Space → ℝ} {v : ℕ → ℝ} (e : ∀ x, F x = LC n c f x * g x) (h : ∀ i < n, HI (fun x => f i x * g x) (v i)) :
    HI F (∑ i ∈ range n, c i * v i) := (HI.lc n c h).cg (fun x => by simp only [e, LC, sum_mul, mul_assoc]) rfl
/-- Expands the first factor, and moves its term to the end. -/
lemma HI.e {n c} {f : ℕ → Space → ℝ} {g : Space → ℝ} {v : ℕ → ℝ} (h : ∀ i < n, HI (fun x => g x * f i x) (v i)) :
    HI (fun x => LC n c f x * g x) (∑ i ∈ range n, c i * v i) := .ex g (fun _ => rfl) fun i hi => (h i hi).cg (fun _ => mul_comm ..) rfl
macro "xp " i:ident h:ident : tactic => `(tactic| (refine HI.e fun $i $h => ?_; conv => (arg 1; simp only [mul_assoc])))
lemma ang_hi (H : Facts) (A) {a} (h : 0 < a) {p q r s} (hp : p < npol) (hq : q < npol) (hr : r < npol) (hs : s < npol) :
    HI (fun x => PY A p x * (PY A q x * (PY A r x * (PY A s x * G a A x)))) (ang p q r s * mom a (yd p + yd q + yd r + yd s)) := by
  simp only [ang, sum_mul, mul_assoc, PY]
  xp i hi; xp j hj; xp k hk; xp l hl
  --> i : ℕ;  hi : i < yn p;  j : ℕ;  hj : j < yn q;  k : ℕ;  hk : k < yn r;  l : ℕ;  hl : l < yn s
  --> ⊢ HI (fun x => G a A x * (mon A (ye p i 0) (ye p i 1) (ye p i 2) x * (mon A (ye q j 0) (ye q j 1) (ye q j 2) x * (mon A (ye r k 0) (ye r k 1) (ye r k 2) x * mon A (ye s l 0) (ye s l 1) (ye s l 2) x)))) (m1 (ye p i 0 + ye q j 0 + ye r k 0 + ye s l 0) * (m1 (ye p i 1 + ye q j 1 + ye r k 1 + ye s l 1) * (m1 (ye p i 2 + ye q j 2 + ye r k 2 + ye s l 2) * mom a (yd p + yd q + yd r + yd s))))
  let n (c) := ye p i c + ye q j c + ye r k c + ye s l c
  refine (mon_hi h A A (n 0) (n 1) (n 2)).cg (fun x => by simp only [mon, n, pow_add]; ring) ?_
  --> ⊢ … * … = mass a * (mo (n 0) (A.ofLp 0 - A.ofLp 0) (1 / (2 * a)) * mo (n 1) (A.ofLp 1 - A.ofLp 1) (1 / (2 * a)) * mo (n 2) (A.ofLp 2 - A.ofLp 2) (1 / (2 * a)))
  simp only [sub_self, mo_sc _ (show 0 ≤ 1/(2*a) by positivity), mom, ← H.hyd p hp i hi, ← H.hyd q hq j hj, ← H.hyd r hr k hk, ← H.hyd s hs l hl, n, show ms = mass from rfl]
  generalize √(1/(2*a)) = t; /-> t : ℝ  ⊢ (long) -/ ring
def Harm (A : Space) (l : ℕ) (P : Space → ℝ) : Prop := ∀ a b : ℝ, 0 < a → 0 ≤ b → ∀ x, HI (fun z => P z * (G b A z * G a x z)) (mass (b+a) * (a/(b+a))^l * G (b*a/(b+a)) A x * P x)
lemma harm1 (A) : Harm A 0 fun _ => 1 := fun a b ha hb x => by
  --> ⊢ HI (fun z => (fun x => 1) z * (G b A z * G a x z)) (mass (b + a) * (a / (b + a)) ^ 0 * G (b * a / (b + a)) A x * (fun x => 1) x)
  have p : 0 < b+a := by linarith
  refine (HI.cmul (exp (-(b*a/(b+a))*d2 A x)) ⟨(G_nice p (mid b a A x)).int, G_int p _⟩).cg (fun z => by rw [G_mul p, one_mul]) ?_
  --> ⊢ … * (fun x => 1) x = rexp (-(b * a / (b + a)) * d2 A x) * mass (b + a)
  rw [G, d2_comm]; /-> ⊢ mass (b + a) * (a / (b + a)) ^ 0 * rexp (-(b * a / (b + a)) * d2 A x) * (fun x => 1) x = … -/ ring
lemma mo3 (i j k : ℕ) (h : i+j+k ≤ 3) (x y z s : ℝ) : mo i x s * mo j y s * mo k z s = x^i*y^j*z^k + (i*(i-1)+j*(j-1)+k*(k-1) : ℕ) * (s/2*(x^(i%2)*y^(j%2)*z^(k%2))) := by
  have : i ≤ 3 := by omega
  have : j ≤ 3 := by omega
  have : k ≤ 3 := by omega
  interval_cases i <;> interval_cases j <;> interval_cases k <;> first | omega | (simp only [mo]; push_cast; ring)
lemma harmY (H : Facts) (A) {p} (hp : p < npol) (h3 : yd p ≤ 3) (e : ∀ t < yn p, ∀ c < 3, ye p t c % 2 = ye p 0 c % 2)
    (z : ∑ t ∈ range (yn p), yc p t * (ye p t 0*(ye p t 0-1) + ye p t 1*(ye p t 1-1) + ye p t 2*(ye p t 2-1) : ℕ) = 0) : Harm A (yd p) (PY A p) := fun a b ha hb x => by
  --> ⊢ HI (fun z => PY A p z * (G b A z * G a x z)) (mass (b + a) * (a / (b + a)) ^ yd p * G (b * a / (b + a)) A x * PY A p x)
  have q : 0 < b+a := by linarith
  refine ((HI.ex (F := fun z => PY A p z * G (b+a) (mid b a A x) z) _ (fun _ => rfl) fun t _ => mon_hi q A _ _ _ _).cmul (exp (-(b*a/(b+a))*d2 A x))).cg (fun z => by rw [G_mul q]; ring) ?_
  --> ⊢ … * PY A p x = rexp (-(b * a / (b + a)) * d2 A x) * ∑ i ∈ range (yn p), yc p i * (mass (b + a) * (mo (ye p i 0) ((mid b a A x).ofLp 0 - A.ofLp 0) (1 / (2 * (b + a))) * mo (ye p i 1) ((mid b a A x).ofLp 1 - A.ofLp 1) (1 / (2 * (b + a))) * mo (ye p i 2) ((mid b a A x).ofLp 2 - A.ofLp 2) (1 / (2 * (b + a)))))
  have m (k) : mid b a A x k - A k = a/(b+a) * (x k - A k) := by simp only [mid]; field_simp; /-> ⊢ b * A.ofLp k + a * x.ofLp k - A.ofLp k * (b + a) = a * (x.ofLp k - A.ofLp k) -/ ring
  simp only [m]; generalize a/(b+a) = u; generalize 1/(2*(b+a)) = s
  --> u s : ℝ
  --> ⊢ mass (b + a) * u ^ yd p * G (b * a / (b + a)) A x * PY A p x = rexp (-(b * a / (b + a)) * d2 A x) * ∑ x_1 ∈ range (yn p), yc p x_1 * (mass (b + a) * (mo (ye p x_1 0) (u * (x.ofLp 0 - A.ofLp 0)) s * mo (ye p x_1 1) (u * (x.ofLp 1 - A.ofLp 1)) s * mo (ye p x_1 2) (u * (x.ofLp 2 - A.ofLp 2)) s))
  rw [sumc (g := fun t => mass (b+a) * u^yd p * (yc p t * mon A (ye p t 0) (ye p t 1) (ye p t 2) x) + yc p t * (ye p t 0*(ye p t 0-1) + ye p t 1*(ye p t 1-1) + ye p t 2*(ye p t 2-1) : ℕ) * (mass (b+a) * (s/2*((u*(x 0-A 0))^(ye p 0 0%2)*(u*(x 1-A 1))^(ye p 0 1%2)*(u*(x 2-A 2))^(ye p 0 2%2)))))]
  --> ⊢ … = rexp (-(b * a / (b + a)) * d2 A x) * ∑ i ∈ range (yn p), (mass (b + a) * u ^ yd p * (yc p i * mon A (ye p i 0) (ye p i 1) (ye p i 2) x) + yc p i * ↑(ye p i 0 * (ye p i 0 - 1) + ye p i 1 * (ye p i 1 - 1) + ye p i 2 * (ye p i 2 - 1)) * (mass (b + a) * (s / 2 * ((u * (x.ofLp 0 - A.ofLp 0)) ^ (ye p 0 0 % 2) * (u * (x.ofLp 1 - A.ofLp 1)) ^ (ye p 0 1 % 2) * (u * (x.ofLp 2 - A.ofLp 2)) ^ (ye p 0 2 % 2)))))
  · rw [sum_add_distrib, ← sum_mul, z, ← mul_sum, G, d2_comm, PY, LC]; /-> ⊢ mass (b + a) * u ^ yd p * rexp (-(b * a / (b + a)) * d2 A x) * ∑ i ∈ range (yn p), yc p i * … = rexp (-(b * a / (b + a)) * d2 A x) * (mass (b + a) * u ^ yd p * ∑ i ∈ range (yn p), yc p i * mon A (ye p i 0) (ye p i 1) (ye p i 2) x + 0 * …) -/ ring
  · intro t ht; have d := H.hyd p hp t ht
    --> t : ℕ;  ht : t < yn p;  d : ye p t 0 + ye p t 1 + ye p t 2 = yd p  ⊢ (long)
    rw [mo3 _ _ _ (by omega), e t ht 0 (by omega), e t ht 1 (by omega), e t ht 2 (by omega), ← d]; simp only [mon, mul_pow]; ring
def TH (w b : ℝ) (A : Space) : Space → ℝ := LC 14 (fun p => w * tc p) fun p => G (b * (p+5 : ℕ)) A
lemma TH_eq (w b A x) : TH w b A x = w * th (G b A x) := by
  simp only [TH, LC, th, mul_sum, G, ← exp_nat_mul, mul_assoc]; congr! 4; /-> x✝ : ℕ;  a✝ : x✝ ∈ range 14  ⊢ -(b * ↑(x✝ + 5)) * d2 x A = ↑(x✝ + 5) * (-b * d2 x A) -/ ring
lemma TH_nn {w b} (h : 0 ≤ w ∧ 0 ≤ b) (A x) : 0 ≤ TH w b A x := by
  rw [TH_eq]; /-> ⊢ 0 ≤ w * th (G b A x) -/ exact mul_nonneg h.1 (le_trans (by simp [th]) (th_mono (G_pos ..).le (G_le h.2 ..)))
lemma G_bd {b} (h : 0 ≤ b) (A) : Bd (G b A) := ⟨G_cont .., 1, fun x => by rw [abs_of_pos (G_pos ..)]; /-> ⊢ G b A x ≤ 1 -/ exact G_le h ..⟩
lemma Nice.th {f b} (hf : Nice f) (h : 0 ≤ b) (w A) : Nice fun x => TH w b A x * f x := by
  simp only [TH, LC, sum_mul, mul_assoc]; /-> ⊢ Nice fun x => ∑ x_1 ∈ range 14, w * (tc x_1 * (G (b * ↑(x_1 + 5)) A x * f x)) -/ exact .sum fun _ _ => (((G_bd (by positivity) A).mul hf).cmul _).cmul _
abbrev NS : Submodule ℝ (Space → ℝ) := ⟨⟨⟨{f | Nice f}, fun a b => Nice.add a b⟩, Nice.zero⟩, fun c _ a => Nice.cmul c a⟩
def WI (Θ : ℕ → Space → ℝ) (f g : ℕ → Space → ℝ) : ℝ := ∑ j ∈ range 20, ∫ z, Θ j z * (f j z * g j z)
lemma onsager0 {M} [AddCommGroup M] [Module ℝ M] (B : M →ₗ[ℝ] M →ₗ[ℝ] ℝ) (c : ∀ a b, B a b = B b a) (p : ∀ a, 0 ≤ B a a) (g : Fin 28 → M) (m : M) (n) (f : ℕ → M)
    (h : psd n fun k l => (if k = l then 1 else 0) - B (f k) (f l)) :
    ∑ i, (B m (g i) - B (g i) (g i)/2) - B m m/2 + ∑ k ∈ range n, (∑ i, B (f k) (g i) - B (f k) m)^2/2 ≤ ∑ i, ∑ j ∈ Iio i, B (g i) (g j) := by
  rw [sum_Iio _ fun _ _ => c ..]; simp only [sum_sub_distrib, ← sum_div, ← map_sum, ← LinearMap.map_sum₂, ← map_sub]
  --> ⊢ (B m) (∑ x, g x) - (∑ i, (B (g i)) (g i)) / 2 - (B m) m / 2 + (∑ i ∈ range n, (B (f i)) (∑ x, g x - m) ^ 2) / 2 ≤ ((B (∑ x, g x)) (∑ x, g x) - ∑ i, (B (g i)) (g i)) / 2
  generalize ∑ i, g i = A
  --> A : M
  --> ⊢ (B m) A - (∑ i, (B (g i)) (g i)) / 2 - (B m) m / 2 + (∑ i ∈ range n, (B (f i)) (A - m) ^ 2) / 2 ≤ ((B A) A - ∑ i, (B (g i)) (g i)) / 2
  have a := h fun k => B (f k) (A-m)
  --> a : 0 ≤ ∑ i ∈ range n, ∑ j ∈ range n, (B (f i)) (A - m) * (fun k l => (if k = l then 1 else 0) - (B (f k)) (f l)) i j * (B (f j)) (A - m)
  have b := p ((A-m) - ∑ k ∈ range n, B (f k) (A-m) • f k)
  --> b : 0 ≤ (B (A - m - ∑ k ∈ range n, (B (f k)) (A - m) • f k)) (A - m - ∑ k ∈ range n, (B (f k)) (A - m) • f k)
  have d : B (A-m) (A-m) = B A A - 2*B m A + B m m := by simp only [map_sub, LinearMap.sub_apply, c A m]; /-> ⊢ (B A) A - (B m) A - ((B m) A - (B m) m) = (B A) A - 2 * (B m) A + (B m) m -/ ring
  generalize A-m = v at *
  --> v : M;  a : 0 ≤ ∑ i ∈ range n, ∑ j ∈ range n, (B (f i)) v * … * (B (f j)) v
  --> b : 0 ≤ (B (v - ∑ k ∈ range n, (B (f k)) v • f k)) (v - ∑ k ∈ range n, (B (f k)) v • f k)
  --> d : (B v) v = (B A) A - 2 * (B m) A + (B m) m  ⊢ … + (∑ i ∈ range n, (B (f i)) v ^ 2) / 2 ≤ …
  simp only [map_sub, LinearMap.sub_apply] at b
  --> b : 0 ≤ (B v) v - (B (∑ k ∈ range n, (B (f k)) v • f k)) v - ((B v) (∑ k ∈ range n, (B (f k)) v • f k) - (B (∑ k ∈ range n, (B (f k)) v • f k)) (∑ k ∈ range n, (B (f k)) v • f k))
  rw [c v (∑ _ ∈ _, _), LinearMap.map_sum₂, LinearMap.map_sum₂] at b
  --> b : 0 ≤ (B v) v - ∑ i ∈ range n, (B ((B (f i)) v • f i)) v - (∑ i ∈ range n, (B ((B (f i)) v • f i)) v - ∑ i ∈ range n, (B ((B (f i)) v • f i)) (∑ k ∈ range n, (B (f k)) v • f k))
  simp only [map_smul, LinearMap.smul_apply, smul_eq_mul, map_sum, mul_sum] at b
  --> b : 0 ≤ (B v) v - ∑ x ∈ range n, (B (f x)) v * (B (f x)) v - (∑ x ∈ range n, (B (f x)) v * (B (f x)) v - ∑ x ∈ range n, ∑ x_1 ∈ range n, (B (f x_1)) v * ((B (f x)) v * (B (f x)) (f x_1)))
  simp only [mul_sub, sub_mul, sum_sub_distrib, mul_ite, ite_mul, mul_one, mul_zero, zero_mul, sum_ite_eq, sum_ite_mem, inter_self] at a
  --> a : 0 ≤ ∑ x ∈ range n, (B (f x)) v * (B (f x)) v - ∑ x ∈ range n, ∑ x_1 ∈ range n, (B (f x)) v * (B (f x)) (f x_1) * (B (f x_1)) v
  simp only [mul_assoc, show ∀ k l, B (f k) (f l) * B (f l) v = B (f l) v * B (f k) (f l) from fun _ _ => mul_comm ..] at a
  --> a : 0 ≤ … - ∑ x ∈ range n, ∑ x_1 ∈ range n, (B (f x)) v * ((B (f x_1)) v * (B (f x)) (f x_1))
  have : ∑ k ∈ range n, ∑ l ∈ range n, B (f l) v * (B (f k) v * B (f k) (f l)) = ∑ k ∈ range n, ∑ l ∈ range n, B (f k) v * (B (f l) v * B (f k) (f l)) := sumc fun _ _ => sumc fun _ _ => by ring
  simp only [sq]; /-> ⊢ … + (∑ x ∈ range n, (B (f x)) v * (B (f x)) v) / 2 ≤ … -/ linarith
lemma onsager (Θ : ℕ → Space → ℝ) (p : ∀ j < 20, ∀ z, 0 ≤ Θ j z) (N : ∀ j < 20, ∀ f, Nice f → Nice fun z => Θ j z * f z)
    (g : Fin 28 → ℕ → Space → ℝ) (m : ℕ → Space → ℝ) (n) (f : ℕ → ℕ → Space → ℝ) (hg : ∀ i, ∀ j < 20, Nice (g i j)) (hm : ∀ j < 20, Nice (m j))
    (hf : ∀ k < n, ∀ j < 20, Nice (f k j)) (h : psd n fun k l => (if k = l then 1 else 0) - WI Θ (f k) (f l)) :
    ∑ i, (WI Θ m (g i) - WI Θ (g i) (g i)/2) - WI Θ m m/2 + ∑ k ∈ range n, (∑ i, WI Θ (f k) (g i) - WI Θ (f k) m)^2/2 ≤ ∑ i, ∑ j ∈ Iio i, WI Θ (g i) (g j) := by
  let M := Submodule.pi {j : ℕ | j < 20} fun _ => NS
  have c (a b) : WI Θ a b = WI Θ b a := by simp only [WI, mul_comm]
  have ad (a b d : M) : WI Θ (a+b).1 d.1 = WI Θ a.1 d.1 + WI Θ b.1 d.1 := by
    simp only [WI, ← sum_add_distrib]; refine sumc fun j hj => ?_
    --> j : ℕ;  hj : j < 20
    --> ⊢ ∫ (z : Space), Θ j z * (↑(a + b) j z * ↑d j z) = (∫ (z : Space), Θ j z * (↑a j z * ↑d j z)) + ∫ (z : Space), Θ j z * (↑b j z * ↑d j z)
    rw [← integral_add (N j hj _ (.mul (a.2 j hj) (d.2 j hj))).int (N j hj _ (.mul (b.2 j hj) (d.2 j hj))).int]; /-> ⊢ … = ∫ (a_1 : Space), Θ j a_1 * (↑a j a_1 * ↑d j a_1) + Θ j a_1 * (↑b j a_1 * ↑d j a_1) -/ simp [add_mul, mul_add]
  have sm (t : ℝ) (a d : M) : WI Θ (t • a).1 d.1 = t • WI Θ a.1 d.1 := by simp [WI, mul_assoc, mul_left_comm _ t, integral_const_mul, mul_sum]
  let F (k) : M := if h : k < n then ⟨f k, hf k h⟩ else 0
  have e (k) (h : k ∈ range n) : (F k).1 = f k := by simp [F, mem_range.1 h]
  have := onsager0 (LinearMap.mk₂ ℝ (fun a b : M => WI Θ a.1 b.1) ad sm (fun a b d => by simp only [c a.1, ad]) (fun t a b => by simp only [c a.1, sm]))
    (fun _ _ => c ..) (fun a => show 0 ≤ WI Θ a.1 a.1 from sum_nonneg fun j hj => integral_nonneg fun z => mul_nonneg (p j (mem_range.1 hj) z) (mul_self_nonneg _))
    (fun i => ⟨g i, hg i⟩) ⟨m,hm⟩ n F (fun x => by simp +contextual only [LinearMap.mk₂_apply, e]; exact h x)
  simp +contextual only [LinearMap.mk₂_apply, e] at this; /-> this : ∑ i, (WI Θ m (g i) - WI Θ (g i) (g i) / 2) - WI Θ m m / 2 + ∑ x ∈ range n, (∑ i, WI Θ (f x) (g i) - WI Θ (f x) m) ^ 2 / 2 ≤ ∑ i, ∑ j < i, WI Θ (g i) (g j) -/ exact this
lemma psd_cg {n a b} (h : psd n a) (e : ∀ i < n, ∀ j < n, b i j = a i j) : psd n b := fun x =>
  (h x).trans (le_of_eq (sumc fun i hi => sumc fun j hj => by rw [e i hi j hj]))
lemma conv_hi {A l P} (h : Harm A l P) {w b a : ℝ} {c e : ℕ → ℝ} (ha : 0 < a) (hb : 0 ≤ b) (he : ∀ t < 5, 0 < e t) (x) :
    HI (fun z => TH w b A z * (P z * LC 5 c (fun t => G (e t) A) z * G a x z))
      (P x * ∑ p ∈ range 14, ∑ t ∈ range 5, w * tc p * c t * ms (b*(p+5:ℕ) + e t + a) * (a/(b*(p+5:ℕ) + e t + a))^l * exp (-((b*(p+5:ℕ) + e t)*a/(b*(p+5:ℕ) + e t + a)) * d2 x A)) := by
  refine (HI.lc 14 (fun p => w * tc p) fun p _ => HI.lc 5 c fun t ht => h a (b*(p+5:ℕ) + e t) ha (by have := he t ht; positivity) x).cg (fun z => ?_) ?_
  --> z : Space
  --> ⊢ … = ∑ i ∈ range 14, w * tc i * ∑ i_1 ∈ range 5, c i_1 * (P z * (G (b * ↑(i + 5) + e i_1) A z * G a x z))
  · rw [TH, LC, sum_mul]; simp only [LC, sum_mul, mul_sum, G_add]; /-> ⊢ ∑ x_1 ∈ range 14, ∑ i ∈ range 5, w * tc x_1 * G (b * ↑(x_1 + 5)) A z * (P z * (c i * G (e i) A z) * G a x z) = ∑ x_1 ∈ range 14, ∑ i ∈ range 5, w * tc x_1 * (c i * (P z * (G (b * ↑(x_1 + 5)) A z * G (e i) A z * G a x z))) -/ exact sumc fun _ _ => sumc fun _ _ => by ring
  --> ⊢ P x * … = ∑ i ∈ range 14, w * tc i * ∑ i_1 ∈ range 5, c i_1 * (mass (b * ↑(i + 5) + e i_1 + a) * (a / (b * ↑(i + 5) + e i_1 + a)) ^ l * G ((b * ↑(i + 5) + e i_1) * a / (b * ↑(i + 5) + e i_1 + a)) A x * P x)
  · simp only [mul_sum, G, show ms = mass from rfl]; /-> ⊢ ∑ x_1 ∈ range 14, ∑ i ∈ range 5, P x * (w * tc x_1 * c i * mass (b * ↑(x_1 + 5) + e i + a) * (a / (b * ↑(x_1 + 5) + e i + a)) ^ l * rexp (-((b * ↑(x_1 + 5) + e i) * a / (b * ↑(x_1 + 5) + e i + a)) * d2 x A)) = ∑ i ∈ range 14, ∑ i_1 ∈ range 5, w * tc i * (c i_1 * (… * rexp (-… * d2 x A) * P x)) -/ exact sumc fun _ _ => sumc fun _ _ => by ac_rfl
lemma ov3 {a b g : ℝ} (ha : 0 < a+b) (hg : 0 ≤ g) (B C A) : HI (fun x => G a B x * (G b C x * G g A x)) (exp (-(a*b/(a+b))*d2 B C) * ovl (a+b) g (d2 (mid a b B C) A)) := by
  have : HI (fun x => G (a+b) (mid a b B C) x * G g A x) _ := ⟨by simpa only [mul_comm] using ((G_bd hg A).mul (G_nice ha (mid a b B C))).int, ip_G (by linarith) _ _⟩
  --> this : HI (fun x => G (a + b) (mid a b B C) x * G g A x) (ovl (a + b) g (d2 (mid a b B C) A))
  exact (this.cmul _).cg (fun x => by rw [← mul_assoc, G_mul ha, mul_assoc]) rfl
lemma prod_err {a b u v e f k n : ℝ} (h1 : |u-a| ≤ e*n) (h2 : |v-b| ≤ f*n) (hk : 0 < k) :
    a*(b - f^2/k*a) + b*(-(e^2/k)*b) - (k/2+e*f)*n^2 ≤ u*v := by
  have q {a d f : ℝ} (h : |d| ≤ f*n) : 0 ≤ f^2/k*a^2 + k/4*n^2 + a*d := by
    have := mul_le_mul_of_nonneg_left h (abs_nonneg a)
    --> this : |a| * |d| ≤ |a| * (f * n)
    rw [← abs_mul] at this
    --> this : |a * d| ≤ |a| * (f * n)
    have s : |a| *(f*n) ≤ f^2/k*a^2 + k/4*n^2 := by rw [← sq_abs a]; field_simp; /-> ⊢ |a| * f * n * k * 4 ≤ |a| ^ 2 * f ^ 2 * 4 + n ^ 2 * k ^ 2 -/ linarith [sq_nonneg (2*f*|a|-k*n)]
    linarith [neg_abs_le (a*d)]
  have := mul_le_mul h1 h2 (abs_nonneg _) ((abs_nonneg _).trans h1)
  --> this : |u - a| * |v - b| ≤ e * n * (f * n)
  rw [← abs_mul] at this
  --> this : |(u - a) * (v - b)| ≤ e * n * (f * n)
  linarith [neg_abs_le ((u-a)*(v-b)), q (a := b) h1, q (a := a) h2]
def PP (p : ℕ) : Space → ℝ := G (pa p) (pt (pc p))
lemma PP_gs (H : Facts) {p} (h : p < np) : GS (PP p) := .g (H.hpa p h) _
lemma PS_eq (H : Facts) {p q} (h : p < np) (k : q < np) : ip (PP p) (PP q) = PS p q := ip_G (add_pos (H.hpa p h) (H.hpa q k)) _ _
def FD (b : ℕ) : Space → ℝ := LC np (fd b) PP
def GZ (x : Space) (j : ℕ) : Space → ℝ := G (sa j) x
def QF (n : ℕ) (M : ℕ → ℕ → ℝ) (x : ℕ → ℝ) : ℝ := ∑ i ∈ range n, ∑ j ∈ range n, x i * M i j * x j
lemma ip_ll {n m c d} {f g : ℕ → Space → ℝ} (hf : ∀ i < n, Nice (f i)) (hg : ∀ i < m, Nice (g i)) {M : ℕ → ℕ → ℝ} (h : ∀ i < n, ∀ j < m, ip (f i) (g j) = M i j) :
    ip (LC n c f) (LC m d g) = ∑ i ∈ range n, c i * ∑ j ∈ range m, d j * M i j := by
  rw [ip_lc hf (.lc hg)]; /-> ⊢ ∑ i ∈ range n, c i * ip (f i) (LC m d g) = ∑ i ∈ range n, c i * ∑ j ∈ range m, d j * M i j -/ exact sumcc fun i hi => by rw [ip_lc' hg (hf i hi)]; /-> i : ℕ;  hi : i < n  ⊢ ∑ i_1 ∈ range m, d i_1 * ip (f i) (g i_1) = ∑ j ∈ range m, d j * M i j -/ exact sumcc (h i hi)
end
end
section
open MeasureTheory Real Finset Filter Topology Numerics
noncomputable section
def CA (f : ℝ → ℝ) : Prop := ConvexOn ℝ (Set.Ioi 0) f ∧ AntitoneOn f (Set.Ioi 0)
lemma CA.add {f g} (a : CA f) (b : CA g) : CA fun s => f s + g s := ⟨a.1.add b.1, a.2.add b.2⟩
lemma CA.const (c) : CA fun _ => c := ⟨convexOn_const _ (convex_Ioi _), antitoneOn_const⟩
lemma CA.cmul {f c} (a : CA f) (h : 0 ≤ c) : CA fun s => c * f s := ⟨a.1.smul h, fun _ x _ y z => mul_le_mul_of_nonneg_left (a.2 x y z) h⟩
lemma CA.exp {f} (a : CA f) : CA fun s => exp (f s) :=
  ⟨⟨convex_Ioi _, fun _ x _ y _ _ p q r => (exp_le_exp.2 (a.1.2 x y p q r)).trans (convexOn_exp.2 trivial trivial p q r)⟩, fun _ x _ y z => exp_le_exp.2 (a.2 x y z)⟩
lemma CA.pw {c p : ℝ} (h : 0 ≤ c) (k : 0 ≤ p) : CA fun s => c / s^p := by
  have l : CA fun s => -log s := ⟨strictConcaveOn_log_Ioi.concaveOn.neg, fun _ x _ _ z => neg_le_neg (log_le_log x z)⟩
  have := (l.cmul k).exp.cmul h
  --> this : CA fun s => c * rexp (p * -log s)
  have e : Set.EqOn (fun s => c * Real.exp (p * -log s)) (fun s => c/s^p) (Set.Ioi 0) := fun s (hs : 0 < s) => by
    --> s : ℝ;  hs : 0 < s  ⊢ (fun s => c * rexp (p * -log s)) s = (fun s => c / s ^ p) s
    simp [rpow_def_of_pos hs, exp_neg, mul_comm p, div_eq_mul_inv]
  exact ⟨this.1.congr e, this.2.congr e⟩
lemma CA.gs (n) {c a : ℕ → ℝ} (h : ∀ e, 0 ≤ c e) (k : ∀ e < n, 0 ≤ a e) : CA fun s => ∑ e ∈ range n, c e * Real.exp (-a e * s) := by
  induction n with
  --> k : ∀ e < 0, 0 ≤ a e  ⊢ CA fun s => ∑ e ∈ range 0, c e * rexp (-a e * s)
  | zero => exact .const 0
  | succ n i =>
    --> i : (∀ e < n, 0 ≤ a e) → CA fun s => ∑ e ∈ range n, c e * rexp (-a e * s);  k : ∀ e < n + 1, 0 ≤ a e
    --> ⊢ CA fun s => ∑ e ∈ range (n + 1), c e * rexp (-a e * s)
    simp only [sum_range_succ]
    --> ⊢ CA fun s => ∑ e ∈ range n, c e * rexp (-a e * s) + c n * rexp (-a n * s)
    exact (i fun e h => k e (by omega)).add (.cmul (.exp ⟨(LinearMap.mul ℝ ℝ (-a n)).convexOn (convex_Ioi _), fun _ _ _ _ z => mul_le_mul_of_nonpos_left z (neg_nonpos.2 (k n (by omega)))⟩) (h n))
lemma radial (H : Facts) {B} (hB : B < 7) {s} (hs : 0 < s) : 0 ≤ ∑ e ∈ range (ol B), oc B e * exp (-oa B e * s) + al B/√s + hb B/s + ga B := by
  obtain ⟨b0,a0,hd,tl,md⟩ := H.hrad B hB
  --> b0 : 0 ≤ hb B;  a0 : ∀ e < ol B, 0 ≤ oa B e
  --> hd : ∑ e ∈ range (ol B), om B e ≤ al B / √(gr 1) + hb B / gr 1;  tl : OM (ng + 1) B ≤ ga B
  --> md : ∀ i < ng, OM (i + 1) B ≤ OP (i + 1) B ∧ OM (i + 2) B ≤ OP (i + 1) B + (OP (i + 1) B - OP i B) / (gr (i + 1) - gr i) * (gr (i + 2) - gr (i + 1))
  let P (s : ℝ) := ∑ e ∈ range (ol B), op B e * exp (-oa B e * s) + max (al B) 0/√s + hb B/s + ga B
  let M (s : ℝ) := ∑ e ∈ range (ol B), om B e * exp (-oa B e * s) + max (-al B) 0/√s
  have p0 (e) : 0 ≤ op B e := by unfold op; /-> ⊢ 0 ≤ if 0 < oc B e then oc B e else 0 -/ split_ifs <;> linarith
  have m0 (e) : 0 ≤ om B e := by unfold om; /-> ⊢ 0 ≤ if 0 < oc B e then 0 else -oc B e -/ split_ifs <;> linarith
  have pm (e) : oc B e = op B e - om B e := by unfold op om; /-> ⊢ oc B e = (if 0 < oc B e then oc B e else 0) - if 0 < oc B e then 0 else -oc B e -/ split_ifs <;> linarith
  have sq (c : ℝ) : CA fun s => max c 0/√s := by simp only [sqrt_eq_rpow]; /-> ⊢ CA fun s => max c 0 / s ^ (1 / 2) -/ exact .pw (le_max_right ..) (by norm_num)
  have cP : CA P := (((CA.gs _ p0 a0).add (sq _)).add (by simpa using CA.pw b0 zero_le_one)).add (.const _)
  have cM : CA M := (CA.gs _ m0 a0).add (sq _)
  have eP (i) : OP i B = P (gr i) := by simp only [OP, zsk, P]
  have eM (i) : OM i B = M (gr i) := by simp only [OM, zsk, M]
  simp only [eP, eM] at tl md
  --> tl : M (gr (ng + 1)) ≤ ga B
  --> md : ∀ i < ng, M (gr (i + 1)) ≤ P (gr (i + 1)) ∧ M (gr (i + 2)) ≤ P (gr (i + 1)) + (P (gr (i + 1)) - P (gr i)) / (gr (i + 1) - gr i) * (gr (i + 2) - gr (i + 1))
  have g (i) : 0 < gr i := exp_pos _
  rcases le_or_gt s (gr 1) with h|h
  --> h : s ≤ gr 1
  · have g0 : 0 ≤ ga B := le_trans (add_nonneg (sum_nonneg fun e _ => mul_nonneg (m0 e) (exp_pos _).le) (by positivity)) tl
    have a := suml (n := ol B) (f := fun e => -om B e) (g := fun e => oc B e * exp (-oa B e * s)) fun e he => by
      --> e : ℕ;  he : e < ol B  ⊢ -om B e ≤ oc B e * rexp (-oa B e * s)
      have : exp (-oa B e * s) ≤ 1 := exp_le_one_iff.2 (by nlinarith [a0 e he])
      rw [pm]; /-> ⊢ -om B e ≤ (op B e - om B e) * rexp (-oa B e * s) -/ nlinarith [p0 e, m0 e, exp_pos (-oa B e*s)]
    --> a : ∑ i ∈ range (ol B), -om B i ≤ ∑ i ∈ range (ol B), oc B i * rexp (-oa B i * s)
    rw [sum_neg_distrib] at a
    --> a : -∑ x ∈ range (ol B), om B x ≤ ∑ i ∈ range (ol B), oc B i * rexp (-oa B i * s)
    have e {s : ℝ} (h : 0 < s) : al B/√s + hb B/s = (al B + hb B/√s)/√s := by rw [add_div, div_div, mul_self_sqrt h.le]
    have z := (sum_nonneg fun e _ => m0 e).trans hd
    --> z : 0 ≤ al B / √(gr 1) + hb B / gr 1
    have : al B/√(gr 1) + hb B/gr 1 ≤ al B/√s + hb B/s := by
      rw [e (g 1)] at z ⊢; rw [e hs]; rw [le_div_iff₀ (sqrt_pos.2 (g 1)), zero_mul] at z
      --> z : 0 ≤ al B + hb B / √(gr 1)  ⊢ (al B + hb B / √(gr 1)) / √(gr 1) ≤ (al B + hb B / √s) / √s
      have : al B + hb B/√(gr 1) ≤ al B + hb B/√s := by gcongr
      exact div_le_div₀ (z.trans this) this (sqrt_pos.2 hs) (sqrt_le_sqrt h)
    linarith
  --> h : gr 1 < s
  suffices M s ≤ P s by
    --> this : M s ≤ P s
    have e := congrArg (·/√s) (max_zero_sub_max_neg_zero_eq_self (al B))
    --> e : (max (al B) 0 - max (-al B) 0) / √s = al B / √s
    simp only [M, P, pm, sub_mul, sum_sub_distrib, sub_div] at this e ⊢; /-> this : ∑ e ∈ range (ol B), om B e * rexp (-oa B e * s) + max (-al B) 0 / √s ≤ ∑ e ∈ range (ol B), op B e * rexp (-oa B e * s) + max (al B) 0 / √s + hb B / s + ga B;  e : max (al B) 0 / √s - max (-al B) 0 / √s = al B / √s  ⊢ 0 ≤ ∑ x ∈ range (ol B), op B x * rexp (-oa B x * s) - ∑ x ∈ range (ol B), om B x * rexp (-oa B x * s) + al B / √s + hb B / s + ga B -/ linarith
  have k : ∀ i ≤ ng, s ≤ gr (i+1) → M s ≤ P s := by
    intro i; induction i with
    --> ⊢ 0 ≤ ng → s ≤ gr (0 + 1) → M s ≤ P s
    | zero => intro _ k; /-> a✝ : 0 ≤ ng;  k : s ≤ gr (0 + 1) -/ exact absurd k (not_le.2 h)
    | succ i ih =>
      --> i : ℕ;  ih : i ≤ ng → s ≤ gr (i + 1) → M s ≤ P s  ⊢ i + 1 ≤ ng → s ≤ gr (i + 1 + 1) → M s ≤ P s
      intro hi (k : s ≤ gr (i+2))
      --> hi : i + 1 ≤ ng;  k : s ≤ gr (i + 2)
      rcases le_or_gt s (gr (i+1)) with l|l
      --> l : s ≤ gr (i + 1)
      · exact ih (by omega) l
      --> l : gr (i + 1) < s
      obtain ⟨u,v⟩ := md i hi
      --> u : M (gr (i + 1)) ≤ P (gr (i + 1))
      --> v : M (gr (i + 2)) ≤ P (gr (i + 1)) + (P (gr (i + 1)) - P (gr i)) / (gr (i + 1) - gr i) * (gr (i + 2) - gr (i + 1))
      have a := cP.1.slope_mono_adjacent (g i) hs (H.hgr i (by omega)).2 l
      --> a : (P (gr (i + 1)) - P (gr i)) / (gr (i + 1) - gr i) ≤ (P s - P (gr (i + 1))) / (s - gr (i + 1))
      have b := cM.1.secant_mono (g (i+1)) hs (g (i+2)) l.ne' (l.trans_le k).ne' k
      --> b : (M s - M (gr (i + 1))) / (s - gr (i + 1)) ≤ (M (gr (i + 2)) - M (gr (i + 1))) / (gr (i + 2) - gr (i + 1))
      generalize (P (gr (i+1)) - P (gr i))/(gr (i+1) - gr i) = t at *
      --> t : ℝ;  v : M (gr (i + 2)) ≤ P (gr (i + 1)) + t * (gr (i + 2) - gr (i + 1))
      --> a : t ≤ (P s - P (gr (i + 1))) / (s - gr (i + 1))
      rw [le_div_iff₀ (by linarith)] at a; rw [div_le_div_iff₀ (by linarith) (by linarith)] at b
      --> b : (M s - M (gr (i + 1))) * (gr (i + 2) - gr (i + 1)) ≤ (M (gr (i + 2)) - M (gr (i + 1))) * (s - gr (i + 1))
      --> a : t * (s - gr (i + 1)) ≤ P s - P (gr (i + 1))
      have : M s ≤ P (gr (i+1)) + t*(s - gr (i+1)) := le_of_mul_le_mul_right (by
        --> ⊢ M s * (gr (i + 2) - gr (i + 1)) ≤ (P (gr (i + 1)) + t * (s - gr (i + 1))) * (gr (i + 2) - gr (i + 1))
        linarith [mul_le_mul_of_nonneg_right u (sub_nonneg.2 k), mul_le_mul_of_nonneg_right v (sub_nonneg.2 l.le)]) (show 0 < gr (i+2) - gr (i+1) by linarith)
      linarith
  rcases le_total s (gr (ng+1)) with l|l
  --> l : s ≤ gr (ng + 1)
  · exact k ng le_rfl l
  --> l : gr (ng + 1) ≤ s
  · exact ((cM.2 (g _) hs l).trans tl).trans (le_add_of_nonneg_left (add_nonneg (add_nonneg (sum_nonneg fun e _ => mul_nonneg (p0 e) (exp_pos _).le) (by positivity)) (by positivity)))
def In (k I : ℕ) (x : ℝ) : Prop := (fl k I = 1 ∨ il k I ≤ x) ∧ (fr k I = 1 ∨ x ≤ ir k I)
lemma leaf (H : Facts) (x : ℕ → ℝ) (n) (hn : n < nn) (h : ∀ k < 3, In k (bi n k) (x k)) :
    ∃ m < nn, (m < nq ↔ n < nq) ∧ 3 ≤ ax m ∧ ∀ k < 3, In k (bi m k) (x k) := by
  rcases H.htree n hn with a|⟨a,b,c,d,e,f,g,i⟩
  --> a : 3 ≤ ax n
  · exact ⟨n,hn,Iff.rfl,a,h⟩
  --> a : n < ch n;  b : ch n + 1 < if n < nq then nq else nn
  --> c : ∀ k < 3, k = ax n ∨ bi (ch n) k = bi n k ∧ bi (ch n + 1) k = bi n k
  --> d : fl (ax n) (bi (ch n) (ax n)) = fl (ax n) (bi n (ax n))
  --> e : il (ax n) (bi (ch n) (ax n)) = il (ax n) (bi n (ax n))
  --> f : fr (ax n) (bi (ch n + 1) (ax n)) = fr (ax n) (bi n (ax n))
  --> g : ir (ax n) (bi (ch n + 1) (ax n)) = ir (ax n) (bi n (ax n))
  --> i : il (ax n) (bi (ch n + 1) (ax n)) = ir (ax n) (bi (ch n) (ax n))
  have q := H.hroot.2.1
  --> q : nq < nn
  have b' : ch n+1 < nn ∧ (n < nq → ch n+1 < nq) := by split_ifs at b <;> omega
  rcases le_total (x (ax n)) (ir (ax n) (bi (ch n) (ax n))) with l|l
  --> l : x (ax n) ≤ ir (ax n) (bi (ch n) (ax n))
  · obtain ⟨m,u,v,w⟩ := leaf H x (ch n) (by omega) fun k hk => by
      --> k : ℕ;  hk : k < 3  ⊢ In k (bi (ch n) k) (x k)
      rcases c k hk with rfl|c
      --> hk : ax n < 3  ⊢ In (ax n) (bi (ch n) (ax n)) (x (ax n))
      · exact ⟨by rw [d,e]; exact (h _ hk).1, .inr l⟩
      --> c : bi (ch n) k = bi n k ∧ bi (ch n + 1) k = bi n k
      · rw [c.1]; /-> ⊢ In k (bi n k) (x k) -/ exact h k hk
    --> m : ℕ;  u : m < nn;  v : m < nq ↔ ch n < nq;  w : 3 ≤ ax m ∧ ∀ k < 3, In k (bi m k) (x k)
    exact ⟨m,u,by omega,w⟩
  --> l : ir (ax n) (bi (ch n) (ax n)) ≤ x (ax n)
  · obtain ⟨m,u,v,w⟩ := leaf H x (ch n+1) (by omega) fun k hk => by
      --> k : ℕ;  hk : k < 3  ⊢ In k (bi (ch n + 1) k) (x k)
      rcases c k hk with rfl|c
      --> hk : ax n < 3  ⊢ In (ax n) (bi (ch n + 1) (ax n)) (x (ax n))
      · exact ⟨.inr (i ▸ l), by rw [f,g]; /-> ⊢ fr (ax n) (bi n (ax n)) = 1 ∨ x (ax n) ≤ ir (ax n) (bi n (ax n)) -/ exact (h _ hk).2⟩
      --> c : bi (ch n) k = bi n k ∧ bi (ch n + 1) k = bi n k
      · rw [c.2]; exact h k hk
    --> m : ℕ;  u : m < nn;  v : m < nq ↔ ch n + 1 < nq;  w : 3 ≤ ax m ∧ ∀ k < 3, In k (bi m k) (x k)
    exact ⟨m,u,by omega,w⟩
termination_by nn - n
lemma dlo_le {k I x} (h : In k I x) (c) : dlo k I c^2 ≤ (x-c)^2 := by
  rw [← sq_abs (x-c)]; refine pow_le_pow_left₀ (le_max_left ..) (max_le (abs_nonneg _) (max_le ?_ ?_)) 2 <;> split_ifs with a
  --> a : fl k I = 1  ⊢ 0 ≤ |x - c|
  · positivity
  --> a : ¬fl k I = 1  ⊢ il k I - c ≤ |x - c|
  · linarith [h.1.resolve_left a, le_abs_self (x-c)]
  --> a : fr k I = 1  ⊢ 0 ≤ |x - c|
  · positivity
  --> a : ¬fr k I = 1  ⊢ c - ir k I ≤ |x - c|
  · linarith [h.2.resolve_left a, neg_abs_le (x-c)]
lemma pt_surj (x : Space) : ∃ f, x = pt f := ⟨fun k => if h : k < 3 then x ⟨k,h⟩ else 0, by ext k; simp [pt]⟩
lemma theta_le (H : Facts) {j} (hj : j < 20) (x) : TH (cw_0 j) (cb_0 j) (RB 0) x + TH (cw_1 j) (cb_1 j) (RB 1) x + TH (cw_2 j) (cb_2 j) (RB 2) x ≤ sw j := by
  obtain ⟨x,rfl⟩ := pt_surj x; obtain ⟨a,b,c⟩ := H.hroot
  --> x : ℕ → ℝ;  a : 0 < nq;  b : nq < nn
  --> c : ∀ k < 3, fl k (bi 0 k) = 1 ∧ fr k (bi 0 k) = 1 ∧ bi nq k = bi 0 k
  --> ⊢ TH (cw_0 j) (cb_0 j) (RB 0) (pt x) + TH (cw_1 j) (cb_1 j) (RB 1) (pt x) + TH (cw_2 j) (cb_2 j) (RB 2) (pt x) ≤ sw j
  obtain ⟨m,-,u,v,w⟩ := leaf H x 0 (by omega) fun k h => ⟨.inl (c k h).1, .inl (c k h).2.1⟩
  --> m : ℕ;  u : m < nq ↔ 0 < nq;  v : 3 ≤ ax m;  w : ∀ k < 3, In k (bi m k) (x k)
  have k {w' b} (h : 0 ≤ w' ∧ 0 ≤ b) (B) : TH w' b (RB B) (pt x) ≤ w' * th (exp (-b * dB m B)) := by
    rw [TH_eq]; refine mul_le_mul_of_nonneg_left (th_mono (exp_le_exp.2 (mul_le_mul_of_nonpos_left ?_ (neg_nonpos.2 h.2))) (exp_le_one_iff.2 (mul_nonpos_of_nonpos_of_nonneg (neg_nonpos.2 h.2) (by unfold dB; positivity)))) h.1
    --> ⊢ dB m B ≤ d2 (pt x) (RB B)
    exact add_le_add (add_le_add (dlo_le (w 0 (by omega)) _) (dlo_le (w 1 (by omega)) _)) (dlo_le (w 2 (by omega)) _)
  exact (add_le_add (add_le_add (k (H.hc_0 j hj) 0) (k (H.hc_1 j hj) 1)) (k (H.hc_2 j hj) 2)).trans ((H.hthe m (u.2 a)).resolve_left (by omega) j hj)
lemma edge {k I x} (h : In k I x) : ∃ t : ℝ, 0 ≤ t ∧ 0 ≤ 1-t ∧ ∀ w a c, 0 < a → ∀ v, v = (1-t) * ed w a c k I (-1) + t * ed w a c k I 1 →
    (0 ≤ w → 0 ≤ v ∧ v ≤ exp (-a*(x-c)^2)) ∧ (¬0 ≤ w → exp (-a*(x-c)^2) ≤ v) := by
  obtain ⟨t,t0,t1,e⟩ : ∃ t : ℝ, 0 ≤ t ∧ 0 ≤ 1-t ∧ (fl k I ≠ 1 → fr k I ≠ 1 → x = (1-t)*il k I + t*ir k I) := by
    by_cases f : fl k I ≠ 1 ∧ fr k I ≠ 1
    --> f : fl k I ≠ 1 ∧ fr k I ≠ 1
    · obtain ⟨a,b,a0,b0,s,e⟩ := Icc_subset_segment (𝕜 := ℝ) ⟨h.1.resolve_left f.1, h.2.resolve_left f.2⟩
      --> a b : ℝ;  a0 : 0 ≤ a;  b0 : 0 ≤ b;  s : a + b = 1;  e : a • il k I + b • ir k I = x
      exact ⟨b,b0,by linarith, fun _ _ => by rw [← e, ← s]; /-> x✝¹ : fl k I ≠ 1;  x✝ : fr k I ≠ 1  ⊢ a • il k I + b • ir k I = (a + b - b) * il k I + b * ir k I -/ simp⟩
    --> f : ¬(fl k I ≠ 1 ∧ fr k I ≠ 1)
    · exact ⟨0, le_rfl, by simp, by tauto⟩
  refine ⟨t,t0,t1,fun w a c ha v hv => ?_⟩
  --> w a c : ℝ;  ha : 0 < a;  v : ℝ;  hv : v = (1 - t) * ed w a c k I (-1) + t * ed w a c k I 1
  simp only [ed] at hv
  generalize hu : (il k I+ir k I)/2-c = u at hv; generalize hd : (ir k I-il k I)/2 = d at hv
  --> u : ℝ;  hu : (il k I + ir k I) / 2 - c = u;  d : ℝ;  hd : (ir k I - il k I) / 2 = d
  by_cases f : fl k I ≠ 1 ∧ fr k I ≠ 1 ∧ a*d^2+|2*a*u*d| < 0.999
  --> f : fl k I ≠ 1 ∧ fr k I ≠ 1 ∧ a * d ^ 2 + |2 * a * u * d| < 0.999
  · rw [if_pos f, if_pos f] at hv
    --> hv : v = ((1 - t) * if 0 ≤ w then rexp (-a * u ^ 2) * (1 - a * d ^ 2 - 2 * a * u * d * -1) else rexp (-a * u ^ 2 - 2 * a * u * d * -1)) + t * if 0 ≤ w then rexp (-a * u ^ 2) * (1 - a * d ^ 2 - 2 * a * u * d * 1) else rexp (-a * u ^ 2 - 2 * a * u * d * 1)
    rw [show x-c = u+d*(2*t-1) by rw [e f.1 f.2.1, ← hu, ← hd]; /-> ⊢ (1 - t) * il k I + t * ir k I - c = (il k I + ir k I) / 2 - c + (ir k I - il k I) / 2 * (2 * t - 1) -/ ring]
    --> ⊢ (0 ≤ w → 0 ≤ v ∧ v ≤ rexp (-a * (u + d * (2 * t - 1)) ^ 2)) ∧ (¬0 ≤ w → rexp (-a * (u + d * (2 * t - 1)) ^ 2) ≤ v)
    constructor <;> intro w0 <;> simp only [w0, if_true, if_false] at hv
    --> w0 : 0 ≤ w
    --> hv : v = (1 - t) * (rexp (-a * u ^ 2) * …) + t * (rexp (-a * u ^ 2) * (1 - a * d ^ 2 - 2 * a * u * d * 1))
    --> ⊢ 0 ≤ v ∧ v ≤ rexp (-a * (u + d * (2 * t - 1)) ^ 2)
    · rw [show v = exp (-a*u^2) * (1-a*d^2-2*a*u*d*(2*t-1)) by rw [hv]; /-> ⊢ (1 - t) * (rexp (-a * u ^ 2) * (1 - a * d ^ 2 - 2 * a * u * d * -1)) + t * (rexp (-a * u ^ 2) * (1 - a * d ^ 2 - 2 * a * u * d * 1)) = … -/ ring]
      --> ⊢ 0 ≤ rexp (-a * u ^ 2) * (1 - a * d ^ 2 - 2 * a * u * d * (2 * t - 1)) ∧ rexp (-a * u ^ 2) * (1 - a * d ^ 2 - 2 * a * u * d * (2 * t - 1)) ≤ …
      constructor
      --> ⊢ 0 ≤ rexp (-a * u ^ 2) * (1 - a * d ^ 2 - 2 * a * u * d * (2 * t - 1))
      · refine mul_nonneg (exp_pos _).le ?_
        --> ⊢ 0 ≤ 1 - a * d ^ 2 - 2 * a * u * d * (2 * t - 1)
        linarith [f.2.2, mul_le_mul_of_nonneg_left (le_abs_self (2*a*u*d)) t0, mul_le_mul_of_nonneg_left (neg_abs_le (2*a*u*d)) t1]
      --> ⊢ rexp (-a * u ^ 2) * (1 - a * d ^ 2 - 2 * a * u * d * (2 * t - 1)) ≤ rexp (-a * (u + d * (2 * t - 1)) ^ 2)
      · refine (mul_le_mul_of_nonneg_left (show _ ≤ exp (-a*d^2-2*a*u*d*(2*t-1)) by linarith [add_one_le_exp (-a*d^2-2*a*u*d*(2*t-1))]) (exp_pos _).le).trans ?_
        --> ⊢ rexp (-a * u ^ 2) * rexp (-a * d ^ 2 - 2 * a * u * d * (2 * t - 1)) ≤ rexp (-a * (u + d * (2 * t - 1)) ^ 2)
        rw [← exp_add, exp_le_exp]; /-> ⊢ -a * u ^ 2 + (-a * d ^ 2 - 2 * a * u * d * (2 * t - 1)) ≤ -a * (u + d * (2 * t - 1)) ^ 2 -/ linarith [show 0 ≤ a*d^2*t*(1-t) by positivity]
    --> w0 : ¬0 ≤ w
    --> hv : v = (1 - t) * rexp (-a * u ^ 2 - 2 * a * u * d * -1) + t * rexp (-a * u ^ 2 - 2 * a * u * d * 1)
    --> ⊢ rexp (-a * (u + d * (2 * t - 1)) ^ 2) ≤ v
    · rw [hv]; refine le_trans (exp_le_exp.2 ?_) (convexOn_exp.2 (Set.mem_univ _) (Set.mem_univ _) t1 t0 (by ring))
      --> ⊢ -a * (u + d * (2 * t - 1)) ^ 2 ≤ (1 - t) • (-a * u ^ 2 - 2 * a * u * d * -1) + t • (-a * u ^ 2 - 2 * a * u * d * 1)
      simp only [smul_eq_mul]; /-> ⊢ -a * (u + d * (2 * t - 1)) ^ 2 ≤ (1 - t) * (-a * u ^ 2 - 2 * a * u * d * -1) + t * (-a * u ^ 2 - 2 * a * u * d * 1) -/ linarith [mul_nonneg ha.le (sq_nonneg (d*(2*t-1)))]
  --> f : ¬(fl k I ≠ 1 ∧ fr k I ≠ 1 ∧ a * d ^ 2 + |2 * a * u * d| < 0.999)
  · rw [if_neg f, if_neg f] at hv
    --> hv : v = ((1 - t) * if 0 ≤ w then 0 else rexp (-a * dlo k I c ^ 2)) + t * if 0 ≤ w then 0 else rexp (-a * dlo k I c ^ 2)
    constructor <;> intro w0 <;> simp only [w0, if_true, if_false] at hv
    --> w0 : 0 ≤ w;  hv : v = (1 - t) * 0 + t * 0  ⊢ 0 ≤ v ∧ v ≤ rexp (-a * (x - c) ^ 2)
    · simp [hv, exp_nonneg]
    --> w0 : ¬0 ≤ w;  hv : v = (1 - t) * rexp (-a * dlo k I c ^ 2) + t * rexp (-a * dlo k I c ^ 2)
    --> ⊢ rexp (-a * (x - c) ^ 2) ≤ v
    · linarith [exp_le_exp.2 (mul_le_mul_of_nonpos_left (dlo_le h c) (neg_nonpos.2 ha.le))]
lemma cor_eq (r I J K s t u) : cor2 r I J K s t u = cor r I J K s t u := by
  let f (c) := if nr r I J K c = 0 then 0 else EW r I s c * ED r 1 J t c * ED r 2 K u c
  trans ∑ q ∈ range ((nc+nv)/12+1), ∑ c ∈ range 12, f (12*q+c)
  --> ⊢ cor2 r I J K s t u = ∑ q ∈ range ((nc + nv) / 12 + 1), ∑ c ∈ range 12, f (12 * q + c)
  · refine sumc fun q _ => ?_
    --> q : ℕ;  x✝ : q < (nc + nv) / 12 + 1
    --> ⊢ (if ∑ c ∈ range 12, nr r I J K (12 * q + c) = 0 then 0 else ∑ c ∈ range 12, if nr r I J K (12 * q + c) = 0 then 0 else EW r I s (12 * q + c) * ED r 1 J t (12 * q + c) * ED r 2 K u (12 * q + c)) = ∑ c ∈ range 12, f (12 * q + c)
    split_ifs with h
    --> h : ∑ c ∈ range 12, nr r I J K (12 * q + c) = 0  ⊢ 0 = ∑ c ∈ range 12, f (12 * q + c)
    · exact (sum_eq_zero fun c hc => if_pos (sum_eq_zero_iff.1 h c hc)).symm
    --> h : ¬∑ c ∈ range 12, nr r I J K (12 * q + c) = 0
    --> ⊢ (∑ c ∈ range 12, …) = ∑ c ∈ range 12, f (12 * q + c)
    · rfl
  --> ⊢ ∑ q ∈ range ((nc + nv) / 12 + 1), ∑ c ∈ range 12, f (12 * q + c) = cor r I J K s t u
  rw [← sum_dm, cor, ← sum_lt (show nc+nv ≤ ((nc+nv)/12+1)*12 by omega)]
  --> ⊢ ∑ u ∈ range (((nc + nv) / 12 + 1) * 12), f (12 * (u / 12) + u % 12) = ∑ i ∈ range (((nc + nv) / 12 + 1) * 12), if i < nc + nv then if far r 0 I i = 1 ∨ far r 1 J i = 1 ∨ far r 2 K i = 1 then 0 else ww r i * (ED r 0 I s i * ED r 1 J t i * ED r 2 K u i) else 0
  refine sumc fun c _ => ?_
  --> c : ℕ;  x✝ : c < ((nc + nv) / 12 + 1) * 12
  --> ⊢ f (12 * (c / 12) + c % 12) = if c < nc + nv then if far r 0 I c = 1 ∨ far r 1 J c = 1 ∨ far r 2 K c = 1 then 0 else ww r c * (ED r 0 I s c * ED r 1 J t c * ED r 2 K u c) else 0
  rw [Nat.div_add_mod]; simp only [f, nr, EW]
  --> ⊢ (if (if nc + nv ≤ c ∨ … then 0 else 1) = 0 then 0 else ww r c * ED r 0 I s c * ED r 1 J t c * ED r 2 K u c) = if c < nc + nv then if far r 0 I c = 1 ∨ far r 1 J c = 1 ∨ far r 2 K c = 1 then 0 else … else 0
  by_cases a : c < nc+nv
  --> a : c < nc + nv
  · by_cases b : far r 0 I c = 1 ∨ far r 1 J c = 1 ∨ far r 2 K c = 1 <;> simp only [a, not_le.2 a, b, or_true, or_false, if_true, if_false, one_ne_zero]
    --> b : ¬(far r 0 I c = 1 ∨ far r 1 J c = 1 ∨ far r 2 K c = 1)
    --> ⊢ ww r c * ED r 0 I s c * ED r 1 J t c * ED r 2 K u c = ww r c * (ED r 0 I s c * ED r 1 J t c * ED r 2 K u c)
    ring
  --> a : ¬c < nc + nv
  · simp only [a, not_lt.1 a, true_or, if_true, if_false]
lemma boxes (H : Facts) {r} (hr : r < 2) (x) : Numerics.lim r - (nc+nv : ℕ) * 0.0000003 ≤ ∑ c ∈ range (nc+nv), ww r c * G (wa c) (pt (wc c)) x := by
  obtain ⟨x,rfl⟩ := pt_surj x; obtain ⟨a,b,c⟩ := H.hroot
  --> x : ℕ → ℝ;  a : 0 < nq;  b : nq < nn
  --> c : ∀ k < 3, fl k (bi 0 k) = 1 ∧ fr k (bi 0 k) = 1 ∧ bi nq k = bi 0 k
  --> ⊢ Numerics.lim r - ↑(nc + nv) * 3e-7 ≤ ∑ c ∈ range (nc + nv), ww r c * G (wa c) (pt (wc c)) (pt x)
  obtain ⟨m,hm,u,v,w⟩ := leaf H x nq b fun k h => by rw [(c k h).2.2]; /-> k : ℕ;  h : k < 3  ⊢ In k (bi 0 k) (x k) -/ exact ⟨.inl (c k h).1, .inl (c k h).2.1⟩
  --> m : ℕ;  hm : m < nn;  u : m < nq ↔ nq < nq;  v : 3 ≤ ax m;  w : ∀ k < 3, In k (bi m k) (x k)
  have C := ((H.hbox m hm).resolve_left (by omega)).resolve_left (by omega) r hr
  --> C : ∀ s < 2, ∀ t < 2, ∀ u < 2, Numerics.lim r ≤ cor2 r (bi m 0) (bi m 1) (bi m 2) s t u
  simp only [cor_eq] at C
  --> C : ∀ s < 2, ∀ t < 2, ∀ u < 2, Numerics.lim r ≤ cor r (bi m 0) (bi m 1) (bi m 2) s t u
  choose! t t0 t1 e using fun k hk => edge (w k hk)
  --> t : ℕ → ℝ;  t0 : ∀ k < 3, 0 ≤ t k;  t1 : ∀ k < 3, 0 ≤ 1 - t k
  --> e : ∀ k < 3, ∀ (w a c : ℝ), 0 < a → ∀ (v : ℝ), v = (1 - t k) * ed w a c k (bi m k) (-1) + t k * ed w a c k (bi m k) 1 → (0 ≤ w → 0 ≤ v ∧ v ≤ rexp (-a * (x k - c) ^ 2)) ∧ (¬0 ≤ w → rexp (-a * (x k - c) ^ 2) ≤ v)
  let av (k) (f : ℕ → ℝ) := (1-t k) * f 0 + t k * f 1
  have A (k) (hk : k < 3) (f : ℕ → ℝ) (h : ∀ s < 2, Numerics.lim r ≤ f s) : Numerics.lim r ≤ av k f := by
    simp only [av]; /-> ⊢ Numerics.lim r ≤ (1 - t k) * f 0 + t k * f 1 -/ linarith [mul_le_mul_of_nonneg_left (h 0 (by omega)) (t1 k hk), mul_le_mul_of_nonneg_left (h 1 (by omega)) (t0 k hk)]
  have B := A 0 (by omega) _ fun s hs => A 1 (by omega) _ fun t ht => A 2 (by omega) _ (C s hs t ht)
  --> B : Numerics.lim r ≤ av 0 fun s => av 1 fun t => av 2 (cor r (bi m 0) (bi m 1) (bi m 2) s t)
  rw [sub_le_iff_le_add, show (nc+nv : ℕ) * (0.0000003:ℝ) = ∑ _ ∈ range (nc+nv), 0.0000003 by simp]
  --> ⊢ Numerics.lim r ≤ ∑ c ∈ range (nc + nv), ww r c * G (wa c) (pt (wc c)) (pt x) + ∑ x ∈ range (nc + nv), 3e-7
  refine B.trans ?_; simp only [av, cor, mul_sum, ← sum_add_distrib]
  refine suml fun c hc => ?_
  --> c : ℕ;  hc : c < nc + nv  ⊢ (long)
  have a0 := H.hwa c hc
  --> a0 : 0 < wa c  ⊢ (long)
  let g (k) := exp (-wa c * (x k - wc c k)^2)
  have g0 (k) : 0 < g k := exp_pos _
  split_ifs with f
  --> f : far r 0 (bi m 0) c = 1 ∨ far r 1 (bi m 1) c = 1 ∨ far r 2 (bi m 2) c = 1
  --> ⊢ (1 - t 0) * ((1 - t 1) * ((1 - t 2) * 0 + t 2 * 0) + t 1 * ((1 - t 2) * 0 + t 2 * 0)) + t 0 * ((1 - t 1) * ((1 - t 2) * 0 + t 2 * 0) + t 1 * ((1 - t 2) * 0 + t 2 * 0)) ≤ … + 3e-7
  · obtain ⟨k,hk,f⟩ : ∃ k < 3, far r k (bi m k) c = 1 := by
      rcases f with f|f|f; /-> f : far r 0 (bi m 0) c = 1 -/ exacts [⟨0,by omega,f⟩,⟨1,by omega,f⟩,⟨2,by omega,f⟩]
    have p := (G_pos (wa c) (pt (wc c)) (pt x)).le
    --> p : 0 ≤ G (wa c) (pt (wc c)) (pt x)
    rw [far] at f; split_ifs at f with f'
    --> f' : 8.0123 < wa c * dlo k (bi m k) (wc c k) ^ 2 ∧ 0 ≤ ww r c ∨ |ww r c| * rexp (-wa c * dlo k (bi m k) (wc c k) ^ 2) < 3e-7
    --> f : 1 = 1
    rcases f' with f|f
    --> f : 8.0123 < wa c * dlo k (bi m k) (wc c k) ^ 2 ∧ 0 ≤ ww r c
    · linarith [mul_nonneg f.2 p]
    --> f : |ww r c| * rexp (-wa c * dlo k (bi m k) (wc c k) ^ 2) < 3e-7
    have : G (wa c) (pt (wc c)) (pt x) ≤ exp (-wa c * dlo k (bi m k) (wc c k)^2) := by
      refine exp_le_exp.2 (mul_le_mul_of_nonpos_left ((dlo_le (w k hk) _).trans ?_) (neg_nonpos.2 a0.le))
      --> ⊢ (x k - wc c k) ^ 2 ≤ d2 (pt x) (pt (wc c))
      have s (k) := sq_nonneg (x k - wc c k)
      --> s : ∀ (k : ℕ), 0 ≤ (x k - wc c k) ^ 2
      simp only [d2, pt0, pt1, pt2]; /-> ⊢ (x k - wc c k) ^ 2 ≤ (x 0 - wc c 0) ^ 2 + (x 1 - wc c 1) ^ 2 + (x 2 - wc c 2) ^ 2 -/ interval_cases k <;> linarith [s 0, s 1, s 2]
    linarith [mul_le_mul_of_nonneg_left this (abs_nonneg (ww r c)), mul_le_mul_of_nonneg_right (neg_abs_le (ww r c)) p]
  --> f : ¬(far r 0 (bi m 0) c = 1 ∨ far r 1 (bi m 1) c = 1 ∨ far r 2 (bi m 2) c = 1)  ⊢ (long)
  let V (k) := (1-t k) * ed (ww r c) (wa c) (wc c k) k (bi m k) (-1) + t k * ed (ww r c) (wa c) (wc c k) k (bi m k) 1
  have E (k) (hk : k < 3) : (0 ≤ ww r c → 0 ≤ V k ∧ V k ≤ g k) ∧ (¬0 ≤ ww r c → g k ≤ V k) := e k hk _ _ _ a0 _ rfl
  have : ww r c * (V 0 * V 1 * V 2) ≤ ww r c * G (wa c) (pt (wc c)) (pt x) := by
    rw [show G (wa c) (pt (wc c)) (pt x) = ∏ k ∈ range 3, g k by simp only [G, d2, mul_add, exp_add, prod_range_succ, prod_range_zero, one_mul]; /-> ⊢ rexp (-wa c * ((pt x).ofLp 0 - (pt (wc c)).ofLp 0) ^ 2) * rexp (-wa c * ((pt x).ofLp 1 - (pt (wc c)).ofLp 1) ^ 2) * rexp (-wa c * ((pt x).ofLp 2 - (pt (wc c)).ofLp 2) ^ 2) = g 0 * g 1 * g 2 -/ rfl,
      show V 0 * V 1 * V 2 = ∏ k ∈ range 3, V k by simp [prod_range_succ]]
    --> ⊢ ww r c * ∏ k ∈ range 3, V k ≤ ww r c * ∏ k ∈ range 3, g k
    by_cases s : 0 ≤ ww r c
    --> s : 0 ≤ ww r c
    · exact mul_le_mul_of_nonneg_left (prod_le_prod (fun k h => ((E k (mem_range.1 h)).1 s).1) fun k h => ((E k (mem_range.1 h)).1 s).2) s
    --> s : ¬0 ≤ ww r c
    · exact mul_le_mul_of_nonpos_left (prod_le_prod (fun k h => (g0 k).le) fun k h => (E k (mem_range.1 h)).2 s) (not_le.1 s).le
  simp only [not_or] at f
  --> f : ¬far r 0 (bi m 0) c = 1 ∧ ¬far r 1 (bi m 1) c = 1 ∧ ¬far r 2 (bi m 2) c = 1  ⊢ (long)
  simp only [ED, f, if_false, show 2*((0:ℕ):ℝ)-1 = -1 by norm_num, show 2*((1:ℕ):ℝ)-1 = 1 by norm_num, V] at this ⊢
  --> this : ww r c * (((1 - t 0) * ed (ww r c) (wa c) (wc c 0) 0 (bi m 0) (-1) + t 0 * ed (ww r c) (wa c) (wc c 0) 0 (bi m 0) 1) * ((1 - t 1) * ed (ww r c) (wa c) (wc c 1) 1 (bi m 1) (-1) + t 1 * ed (ww r c) (wa c) (wc c 1) 1 (bi m 1) 1) * ((1 - t 2) * ed (ww r c) (wa c) (wc c 2) 2 (bi m 2) (-1) + t 2 * ed (ww r c) (wa c) (wc c 2) 2 (bi m 2) 1)) ≤ …
  --> ⊢ (long)
  linarith
def V1 := LC nv vw fun v => G (va v) (RB (vB v))
lemma cover0 (H : Facts) (x) : 0 ≤ LC nc kw (fun c => PP (no+c)) x + V1 x + par 1 := by
  have := boxes H (r := 0) (by omega) x
  --> this : Numerics.lim 0 - ↑(nc + nv) * 3e-7 ≤ ∑ c ∈ range (nc + nv), ww 0 c * G (wa c) (pt (wc c)) x
  rw [sum_sp nc nv (fun c => kw c * PP (no+c) x) (fun v => vw v * G (va v) (RB (vB v)) x) (fun c h => by simp [ww, wa, wc, pt, h, PP]) (fun c h => by simp [ww, wa, wc, pt, RB]), Numerics.lim, if_pos rfl] at this
  --> this : ↑(nc + nv) * 3e-7 - par 1 - ↑(nc + nv) * 3e-7 ≤ ∑ i ∈ range nc, kw i * PP (no + i) x + ∑ i ∈ range nv, vw i * G (va i) (RB (vB i)) x
  simp only [V1, LC]; /-> ⊢ 0 ≤ ∑ x_1 ∈ range nc, kw x_1 * PP (no + x_1) x + ∑ x_1 ∈ range nv, vw x_1 * G (va x_1) (RB (vB x_1)) x + par 1 -/ linarith
lemma cover1 (H : Facts) (x) : LC nc (fun c => kw c * (π^2/(16*pa (no+c)))) (fun c => PP (no+c)) x ≤ tau*eps := by
  have := boxes H (r := 1) (by omega) x
  --> this : Numerics.lim 1 - ↑(nc + nv) * 3e-7 ≤ ∑ c ∈ range (nc + nv), ww 1 c * G (wa c) (pt (wc c)) x
  rw [sum_sp nc nv (fun c => -(kw c * (π^2/(16*pa (no+c))) * PP (no+c) x)) (fun v => 0) (fun c h => by simp [ww, wa, wc, pt, h, PP]) (fun c h => by simp [ww]), Numerics.lim, if_neg one_ne_zero, sum_neg_distrib, sum_const_zero] at this
  --> this : ↑(nc + nv) * 3e-7 - tau * eps - ↑(nc + nv) * 3e-7 ≤ -∑ x_1 ∈ range nc, kw x_1 * (π ^ 2 / (16 * pa (no + x_1))) * PP (no + x_1) x + 0
  simp only [LC]; /-> ⊢ ∑ x_1 ∈ range nc, kw x_1 * (π ^ 2 / (16 * pa (no + x_1))) * PP (no + x_1) x ≤ tau * eps -/ linarith
lemma nuc_le (H : Facts) {x} (h : ∀ B, 0 < ‖x - RB B‖) : V1 x - ∑ B ∈ range 6, hb B * (d2 x (RB B))⁻¹ - ∑ B ∈ range 6, ga B ≤
    ∑ B ∈ range 6, ∑ e ∈ range ne, vt B e * G (ea e) (RB B) x + ∑ B ∈ range 6, -ZZ B * (1/‖x - RB B‖) := by
  have : V1 x = ∑ B ∈ range 6, ∑ v ∈ range nv, if vB v = B then vw v * G (va v) (RB B) x else 0 := by
    rw [sum_comm]; /-> ⊢ V1 x = ∑ y ∈ range nv, ∑ x_1 ∈ range 6, if vB y = x_1 then vw y * G (va y) (RB x_1) x else 0 -/ exact sumc fun v hv => by simp [(H.hva v hv).2]
  rw [this]; simp only [← sum_sub_distrib, ← sum_add_distrib]; refine suml fun B hB => ?_
  --> B : ℕ;  hB : B < 6
  --> ⊢ (∑ v ∈ range nv, if vB v = B then vw v * G (va v) (RB B) x else 0) - hb B * (d2 x (RB B))⁻¹ - ga B ≤ … + -ZZ B * (1 / ‖x - RB B‖)
  have r := radial H (B := B) (by omega) (s := d2 x (RB B)) (by rw [d2_eq]; /-> ⊢ 0 < ‖x - RB B‖ ^ 2 -/ exact pow_pos (h B) 2)
  --> r : 0 ≤ ∑ e ∈ range (ol B), oc B e * rexp (-oa B e * d2 x (RB B)) + al B / √(d2 x (RB B)) + hb B / d2 x (RB B) + ga B
  rw [ol, al, if_neg hB.ne, if_neg hB.ne, sum_sp ne nv (fun e => vt B e * G (ea e) (RB B) x) (fun v => -if vB v = B then vw v * G (va v) (RB B) x else 0)
    (fun e h => by simp [oc, oa, hB.ne, h, G]) (fun v _ => by split_ifs with h <;> simp [oc, oa, hB.ne, h, G]), sum_neg_distrib, show √(d2 x (RB B)) = ‖x - RB B‖ by simp [d2_eq]] at r
  --> r : 0 ≤ (∑ i ∈ range ne, vt B i * G (ea i) (RB B) x + -∑ x_1 ∈ range nv, if vB x_1 = B then vw x_1 * G (va x_1) (RB B) x else 0) + -ZZ B / ‖x - RB B‖ + hb B / d2 x (RB B) + ga B
  linear_combination r
lemma ee_le (H : Facts) {x y : Space} (h : 0 < ‖x-y‖) : WI (fun j => TH (cw_0 j) (cb_0 j) (RB 0)) (GZ x) (GZ y) + WI (fun j => TH (cw_1 j) (cb_1 j) (RB 1)) (GZ x) (GZ y)
    + WI (fun j => TH (cw_2 j) (cb_2 j) (RB 2)) (GZ x) (GZ y) ≤ 1/‖x-y‖ + ga 6 := by
  have r := radial H (B := 6) (by omega) (s := d2 x y) (by rw [d2_eq]; /-> ⊢ 0 < ‖x - y‖ ^ 2 -/ exact pow_pos h 2)
  --> r : 0 ≤ ∑ e ∈ range (ol 6), oc 6 e * rexp (-oa 6 e * d2 x y) + al 6 / √(d2 x y) + hb 6 / d2 x y + ga 6
  rw [ol, al, if_pos rfl, if_pos rfl, H.hhb, show √(d2 x y) = ‖x-y‖ by simp [d2_eq], zero_div] at r
  --> r : 0 ≤ ∑ e ∈ range 20, oc 6 e * rexp (-oa 6 e * d2 x y) + 1 / ‖x - y‖ + 0 + ga 6
  refine le_trans (b := -∑ e ∈ range 20, oc 6 e * exp (-oa 6 e * d2 x y)) ?_ (by linarith)
  --> ⊢ … ≤ -∑ e ∈ range 20, oc 6 e * rexp (-oa 6 e * d2 x y)
  simp only [WI, ← sum_add_distrib, ← sum_neg_distrib]; refine suml fun j hj => ?_
  --> j : ℕ;  hj : j < 20
  --> ⊢ ((∫ (z : Space), TH (cw_0 j) (cb_0 j) (RB 0) z * (GZ x j z * GZ y j z)) + ∫ (z : Space), TH (cw_1 j) (cb_1 j) (RB 1) z * (GZ x j z * GZ y j z)) + ∫ (z : Space), TH (cw_2 j) (cb_2 j) (RB 2) z * (GZ x j z * GZ y j z) ≤ -(oc 6 j * rexp (-oa 6 j * d2 x y))
  have a := H.hsa j hj
  --> a : 0 < sa j
  have n := (G_nice a x).mul (G_nice a y)
  --> n : Nice fun x_1 => G (sa j) x x_1 * G (sa j) y x_1
  refine ((((HI.of (n.th (H.hc_0 j hj).2 _ _).int).add (.of (n.th (H.hc_1 j hj).2 _ _).int)).add (.of (n.th (H.hc_2 j hj).2 _ _).int)).le
    (((G_nice a x).hi (G_nice a y)).cmul (sw j)) (.of_forall fun z => ?_)).trans (le_of_eq ?_)
  --> z : Space
  --> ⊢ TH (cw_0 j) (cb_0 j) (RB 0) z * (G (sa j) x z * G (sa j) y z) + TH (cw_1 j) (cb_1 j) (RB 1) z * (G (sa j) x z * G (sa j) y z) + TH (cw_2 j) (cb_2 j) (RB 2) z * (G (sa j) x z * G (sa j) y z) ≤ sw j * (G (sa j) x z * G (sa j) y z)
  · linarith [mul_le_mul_of_nonneg_right (theta_le H hj z) (mul_pos (G_pos (sa j) x z) (G_pos (sa j) y z)).le]
  --> ⊢ sw j * ip (G (sa j) x) (G (sa j) y) = -(oc 6 j * rexp (-oa 6 j * d2 x y))
  · rw [ip_G (add_pos a a), ovl, show sa j*sa j/(sa j+sa j) = sa j/2 by field_simp; /-> ⊢ 2 = 1 + 1 -/ ring]
    --> ⊢ sw j * (rexp (-(sa j / 2) * d2 x y) * mass (sa j + sa j)) = -(oc 6 j * rexp (-oa 6 j * d2 x y))
    simp only [oc, oa, if_true, Nat.mod_eq_of_lt hj, show ms = mass from rfl]; /-> ⊢ … = -(-(sw j * mass (sa j + sa j)) * rexp (-(sa j / 2) * d2 x y)) -/ ring
end
end
section
open MeasureTheory Real Finset Filter Topology Numerics
noncomputable section
lemma DD_G {a b} (ha : 0 < a) (hb : 0 < b) (c e) : DD (G a c) (G b e) = 2*(a*b/(a+b))*(3-2*(a*b/(a+b))*d2 c e) * ovl a b (d2 c e) := by
  have p := add_pos ha hb
  --> p : 0 < a + b
  have m := mon_hi p c (mid a b c e)
  --> m : ∀ (i j k : ℕ), HI (fun x => mon c i j k x * G (a + b) (mid a b c e) x) (mass (a + b) * (mo i ((mid a b c e).ofLp 0 - c.ofLp 0) (1 / (2 * (a + b))) * mo j ((mid a b c e).ofLp 1 - c.ofLp 1) (1 / (2 * (a + b))) * mo k ((mid a b c e).ofLp 2 - c.ofLp 2) (1 / (2 * (a + b)))))
  refine (HI.sum univ fun k _ => ((G_sm ha c).p k).hi ((G_sm hb e).p k)).2.symm.trans ?_
  --> ⊢ ∫ (x : Space), (fun x => ∑ i, pd i (G a c) x * pd i (G b e) x) x = …
  refine (((((((m 2 0 0).add (m 0 2 0)).add (m 0 0 2)).add ((m 1 0 0).cmul (c 0-e 0))).add ((m 0 1 0).cmul (c 1-e 1))).add ((m 0 0 1).cmul (c 2-e 2))).cmul (4*a*b*exp (-(a*b/(a+b))*d2 c e))).cg (fun x => ?_) ?_ |>.2
  --> x : Space
  --> ⊢ … = 4 * a * b * rexp (-(a * b / (a + b)) * d2 c e) * (mon c 2 0 0 x * G (a + b) (mid a b c e) x + mon c 0 2 0 x * G (a + b) (mid a b c e) x + mon c 0 0 2 x * G (a + b) (mid a b c e) x + (c.ofLp 0 - e.ofLp 0) * (mon c 1 0 0 x * G (a + b) (mid a b c e) x) + (c.ofLp 1 - e.ofLp 1) * (mon c 0 1 0 x * G (a + b) (mid a b c e) x) + (c.ofLp 2 - e.ofLp 2) * (mon c 0 0 1 x * G (a + b) (mid a b c e) x))
  · simp only [pd_G, Fin.sum_univ_three, mon]
    linear_combination (4*a*b*((x 0-c 0)*(x 0-e 0)+(x 1-c 1)*(x 1-e 1)+(x 2-c 2)*(x 2-e 2))) * G_mul p c e x
  · unfold ovl; generalize exp _ = t; simp only [mo, mid, d2]; push_cast; field_simp; ring
lemma tri (n) (f : ℕ → ℕ → ℝ) : ∑ a ∈ range n, ∑ b ∈ range n, f a b = ∑ a ∈ range n, ∑ b ∈ range (a+1), (if a = b then 0.5 else 1) * (f a b + f b a) := by
  induction n with
  | zero => simp
  | succ n h =>
    rw [sum_range_succ (fun a => ∑ b ∈ range (a+1), _), ← h]
    simp only [sum_range_succ, sum_add_distrib, if_true]
    rw [sumc (f := fun b => (if n = b then 0.5 else 1) * (f n b + f b n)) fun b h => by rw [if_neg h.ne', one_mul], sum_add_distrib]; ring
def Ph (s i : ℕ) := LC no (orb s i) PP
def Vn (x : Space) : ℝ := ∑ B ∈ range 6, -ZZ B * (1/‖x - RB B‖)
variable (H : Facts)
include H
lemma no_lt {p} (h : p < no) : p < np := by have := H.hsz; /-> this : 14 ≤ n0 ∧ n0 ≤ ns ∧ no + nc + nN ≤ np -/ omega
lemma PO (p) (h : p < no) : GS (PP p) := PP_gs H (no_lt H h)
lemma Ph_gs (s i) : GS (Ph s i) := .lc (PO H)
lemma Ph_on {s i j} (hs : s < 2) (hi : i < n0) (hj : j < n0) : ip (Ph s i) (Ph s j) = if i = j then 1 else 0 := by
  have P (p h) := (PO H p h).n
  --> P : ∀ p < no, Nice (PP p)
  let v (k i) := LC n0 (gs s k i) fun a => LC no (c0 s a) PP
  have N (k i) : Nice (v k i) := .lc fun _ _ => .lc P
  let β (k i : ℕ) := if i = k then 1/√(gm s k k k) - 1 else -gm s k i k/gm s k k k
  have R (k i l j) : ip (v (k+1) i) (v l j) = ip (v k i) (v l j) + β k i * ip (v k k) (v l j) := by
    rw [← ip_cmul, ← ip_add (N ..) ((N ..).cmul _) (N ..)]; congr 1; ext x; simp only [v]; rw [LC, LC, LC, mul_sum, ← sum_add_distrib]; refine sumc fun a _ => ?_
    --> x : Space;  a : ℕ;  x✝ : a < n0
    --> ⊢ gs s (k + 1) i a * LC no (c0 s a) PP x = gs s k i a * LC no (c0 s a) PP x + β k i * (gs s k k a * LC no (c0 s a) PP x)
    rw [gs]; simp only [Nat.add_one_ne_zero, if_false, Nat.add_sub_cancel, β]; /-> ⊢ (gs s k i a + (if i = k then 1 / √(gm s k k k) - 1 else -gm s k i k / gm s k k k) * gs s k k a) * LC no (c0 s a) PP x = gs s k i a * LC no (c0 s a) PP x + (if i = k then 1 / √(gm s k k k) - 1 else -gm s k i k / gm s k k k) * (gs s k k a * LC no (c0 s a) PP x) -/ ring
  have I : ∀ k ≤ n0, ∀ i < n0, ∀ j < n0, gm s k i j = ip (v k i) (v k j) := by
    intro k; induction k with
    | zero =>
      --> ⊢ 0 ≤ n0 → ∀ i < n0, ∀ j < n0, gm s 0 i j = ip (v 0 i) (v 0 j)
      intro _ i hi j hj
      --> hi✝ : i✝ < n0;  hj✝ : j✝ < n0;  a✝ : 0 ≤ n0
      have z (i) (h : i < n0) : v 0 i = LC no (c0 s i) PP := by
        ext x; simp only [v]; rw [LC, sumc fun a _ => by rw [gs, if_pos rfl]]; /-> x : Space  ⊢ ∑ i_1 ∈ range n0, (if i = i_1 then 1 else 0) * LC no (c0 s i_1) PP x = LC no (c0 s i) PP x -/ simp [h]
      rw [z i hi, z j hj, gm, if_pos rfl]; /-> ⊢ S2 s i j = ip (LC no (c0 s i) PP) (LC no (c0 s j) PP) -/ exact (ip_ll P P fun p a q b => PS_eq H (no_lt H a) (no_lt H b)).symm
    | succ k ih =>
      --> k : ℕ;  ih : k ≤ n0 → ∀ i < n0, ∀ j < n0, gm s k i j = ip (v k i) (v k j)
      --> ⊢ k + 1 ≤ n0 → ∀ i < n0, ∀ j < n0, gm s (k + 1) i j = ip (v (k + 1) i) (v (k + 1) j)
      intro (hk : k < n0) i hi j hj
      --> hi✝ : i✝ < n0;  hj✝ : j✝ < n0;  hk : k < n0
      rw [R, ip_comm (v k i), ip_comm (v k k), R, R, ip_comm (v k j), ip_comm (v k j), ip_comm (v k k) (v k i), ← ih hk.le i hi j hj, ← ih hk.le i hi k hk, ← ih hk.le k hk j hj, ← ih hk.le k hk k hk, gm]
      simp only [Nat.add_one_ne_zero, if_false, Nat.add_sub_cancel, β]
  have C : ∀ k ≤ n0, ∀ i < k, ∀ j < n0, ip (v k i) (v k j) = if i = j then 1 else 0 := by
    intro k; induction k with
    --> ⊢ 0 ≤ n0 → ∀ i < 0, ∀ j < n0, ip (v 0 i) (v 0 j) = if i = j then 1 else 0
    | zero => simp
    | succ k ih =>
      --> k : ℕ;  ih : k ≤ n0 → ∀ i < k, ∀ j < n0, ip (v k i) (v k j) = if i = j then 1 else 0
      --> ⊢ k + 1 ≤ n0 → ∀ i < k + 1, ∀ j < n0, ip (v (k + 1) i) (v (k + 1) j) = if i = j then 1 else 0
      intro hk i hi j hj
      --> hi✝ : i✝ < n0;  hj✝ : j✝ < n0;  hk : k + 1 ≤ n0;  hi : i < k + 1
      have p := H.hgs s hs k hk; rw [I k (by omega) k hk k hk] at p
      --> p : 0 < ip (v k k) (v k k)
      have A (l j) : ip (v (k+1) k) (v l j) = (√(ip (v k k) (v k k)))⁻¹ * ip (v k k) (v l j) := by
        rw [R]; simp only [β, if_true, I k (by omega) k hk k hk]; /-> ⊢ ip (v k k) (v l j) + (1 / √(ip (v k k) (v k k)) - 1) * ip (v k k) (v l j) = … -/ ring
      have B (l j) {i} (hi : i < n0) (h : i ≠ k) : ip (v (k+1) i) (v l j) = ip (v k i) (v l j) + -(ip (v k i) (v k k)/ip (v k k) (v k k)) * ip (v k k) (v l j) := by
        rw [R]; simp only [β, if_neg h, I k (by omega) k hk k hk, I k (by omega) i hi k hk]; /-> ⊢ ip (v k i) (v l j) + -ip (v k i) (v k k) / ip (v k k) (v k k) * ip (v k k) (v l j) = … -/ ring
      have hi' : i < n0 := by omega
      by_cases a : i = k <;> by_cases b : j = k
      --> a : i = k;  b : j = k
      · rw [a, b, A, ip_comm _ (v (k+1) _), A, if_pos rfl]; field_simp; /-> ⊢ ip (v k k) (v k k) = √(ip (v k k) (v k k)) ^ 2 -/ rw [sq_sqrt p.le]
      --> a : i = k;  b : ¬j = k
      · rw [a, A, ip_comm _ (v (k+1) _), B _ _ hj b, if_neg (Ne.symm b)]; field_simp; /-> ⊢ ip (v k j) (v k k) * (1 + -1) = √(ip (v k k) (v k k)) * 0 -/ ring
      --> a : ¬i = k;  b : j = k
      · have h := ih (by omega) i (by omega)
        --> h : ∀ j < n0, ip (v k i) (v k j) = if i = j then 1 else 0
        rw [b, B _ _ hi' a, ip_comm (v k i) (v (k+1) _), A, ip_comm _ (v k i), h k hk]; /-> ⊢ ((√(ip (v k k) (v k k)))⁻¹ * if i = k then 1 else 0) + -((if i = k then 1 else 0) / ip (v k k) (v k k)) * ip (v k k) (v (k + 1) k) = if i = k then 1 else 0 -/ simp [a]
      --> a : ¬i = k;  b : ¬j = k
      · have h := ih (by omega) i (by omega)
        --> h : ∀ j < n0, ip (v k i) (v k j) = if i = j then 1 else 0
        rw [B _ _ hi' a, ip_comm (v k i) (v (k+1) _), B _ _ hj b, ip_comm (v k j) (v k i), ip_comm (v k k) (v k i)]; /-> ⊢ ip (v k i) (v k j) + -(ip (v k j) (v k k) / ip (v k k) (v k k)) * ip (v k i) (v k k) + -(ip (v k i) (v k k) / ip (v k k) (v k k)) * ip (v k k) (v (k + 1) j) = if i = j then 1 else 0 -/ simp [h k hk, h j hj, a]
  have E (i) : Ph s i = v n0 i := by
    ext x; simp only [Ph, v, LC, orb, sum_mul, mul_sum, mul_assoc]; /-> x : Space  ⊢ ∑ i_1 ∈ range no, ∑ x_1 ∈ range n0, gs s n0 i x_1 * (c0 s x_1 i_1 * PP i_1 x) = ∑ i_1 ∈ range n0, ∑ i_2 ∈ range no, gs s n0 i i_1 * (c0 s i_1 i_2 * PP i_2 x) -/ exact sum_comm
  rw [E, E, C n0 le_rfl i hi j hj]
lemma KK_eq (s i j) : DD (Ph s i) (Ph s j) = KK s i j := by
  rw [Ph, DD_lc (fun p h => (PO H p h).sm) (Ph_gs H ..).sm]; refine sumcc fun p a => ?_
  --> p : ℕ;  a : p < no  ⊢ DD (PP p) (Ph s j) = ∑ q ∈ range no, orb s j q * KO p q
  rw [DD_comm, Ph, DD_lc (fun p h => (PO H p h).sm) (PO H p a).sm]; refine sumcc fun q b => ?_
  --> q : ℕ;  b : q < no  ⊢ DD (PP q) (PP p) = KO p q
  rw [DD_comm]; /-> ⊢ DD (PP p) (PP q) = KO p q -/ exact DD_G (H.hpa p (no_lt H a)) (H.hpa q (no_lt H b)) _ _
lemma ck_eq {s} (h : 0 < s) (d) : cK s d = ck s d := by
  unfold ck; split_ifs with a
  --> a : par 3 < d  ⊢ cK s d = erf √(d / s) / √d
  · have d0 := H.hck.trans_lt a
    --> d0 : 0 < d
    have := intervalIntegral.smul_integral_comp_mul_left (a := 0) (b := 1) (fun u => exp (-u^2)) (√(d/s))
    --> this : √(d / s) • ∫ (x : ℝ) in 0..1, rexp (-(√(d / s) * x) ^ 2) = ∫ (x : ℝ) in √(d / s) * 0..√(d / s) * 1, rexp (-x ^ 2)
    simp only [mul_zero, mul_one, mul_pow, sq_sqrt (div_pos d0 h).le, smul_eq_mul, ← neg_mul] at this
    --> this : √(d / s) * ∫ (x : ℝ) in 0..1, rexp (-(d / s) * x ^ 2) = ∫ (x : ℝ) in 0..√(d / s), rexp (-x ^ 2)
    rw [cK, erf, ← this, ← bs, sqrt_mul pi_pos.le, sqrt_div d0.le]; /-> ⊢ 2 / (√π * √s) * bs (d / s) = 2 / √π * (√d / √s * bs (d / s)) / √d -/ field_simp
  --> a : ¬par 3 < d  ⊢ cK s d = 2 / √(π * s) * boys 0 (d / s)
  · simp [cK, bs, boys]
lemma Co_g {a b} (ha : 0 < a) (hb : 0 < b) (u v : ℝ) (c e) : Co (fun x => u * G a c x) (fun x => v * G b e x) = u * mass a * (v * mass b * ck (1/a+1/b) (d2 c e)) := by
  rw [Co_cmul, Co_comm, Co_cmul, Co_comm, Co_G ha hb, ck_eq H (by positivity)]; /-> ⊢ u * (v * (mass a * mass b * ck (1 / a + 1 / b) (d2 c e))) = … -/ ring
lemma upper (E : ℝ) (h : ∀ φ, St φ → E ≤ ∫ x, (kinetic (fun _ => 1) φ x + (Vee x + ∑ i, Vn (x i) + enn) * φ x^2)) : E ≤ upp := by
  have n14 := H.hsz.1
  --> n14 : 14 ≤ n0
  have ps {p q} (a : p < no) (b : q < no) := add_pos (H.hpa p (no_lt H a)) (H.hpa q (no_lt H b))
  --> ps : ∀ {p q : ℕ}, p < no → q < no → 0 < pa p + pa q
  let Q (a b) (x : Space) := PP a x * PP b x
  have Qg (a) (h : a < no) (b) (k : b < no) : GS (Q a b) := (PO H a h).mul (PO H b k)
  have pr (i j) : (fun x => Ph 1 i x * Ph 1 j x) = LC no (orb 1 i) fun a => LC no (orb 1 j) (Q a) := by
    ext x; simp only [Ph, LC, Q]; rw [sum_mul_sum]; simp only [mul_sum]; /-> x : Space  ⊢ ∑ i_1 ∈ range no, ∑ j_1 ∈ range no, orb 1 i i_1 * PP i_1 x * (orb 1 j j_1 * PP j_1 x) = ∑ x_1 ∈ range no, ∑ i_1 ∈ range no, orb 1 i x_1 * (orb 1 j i_1 * (PP x_1 x * PP i_1 x)) -/ exact sumc fun _ _ => sumc fun _ _ => by ring
  have hV (f) (g : GS f) : HI (fun x => Vn x * f x) (∑ B ∈ range 6, -ZZ B * Nu (RB B) f) :=
    (HI.lc 6 _ fun B _ => g.nu (RB B)).cg (fun x => by rw [Vn, sum_mul]; exact sumc fun _ _ => by ring) rfl
  have m (i : Fin 28) : i.val % 14 < n0 := by omega
  refine (slater (fun i => Ph 1 (i.val % 14)) (fun _ => Ph_gs H ..) (fun i j s => by rw [Ph_on H one_lt_two (m i) (m j)]; exact if_congr (by omega) rfl rfl) Vn _ hV E enn h).trans (le_of_eq ?_)
  --> ⊢ (1 / 2 * ∑ i, DD (Ph 1 (↑i % 14)) (Ph 1 (↑i % 14)) + (∑ i, ∑ j, ((Co (fun x => Ph 1 (↑i % 14) x * Ph 1 (↑i % 14) x) fun x => Ph 1 (↑j % 14) x * Ph 1 (↑j % 14) x) - if ↑i < 14 ↔ ↑j < 14 then Co (fun x => Ph 1 (↑i % 14) x * Ph 1 (↑j % 14) x) fun x => Ph 1 (↑j % 14) x * Ph 1 (↑i % 14) x else 0)) / 2 + ∑ i, ∑ B ∈ range 6, -ZZ B * Nu (RB B) fun x => Ph 1 (↑i % 14) x * Ph 1 (↑i % 14) x) + enn = upp
  have sp (f : ℕ → Prop → ℝ) : ∑ i : Fin 28, f (i.val % 14) (i.val < 14) = ∑ i ∈ range 14, (f i True + f i False) := by
    rw [Fin.sum_univ_eq_sum_range (fun i => f (i%14) (i<14)), sum_add_distrib]
    --> ⊢ ∑ i ∈ range 28, f (i % 14) (i < 14) = ∑ x ∈ range 14, f x True + ∑ x ∈ range 14, f x False
    exact sum_sp 14 14 _ _ (fun i h => by simp [h, Nat.mod_eq_of_lt h]) fun i h => by simp [Nat.mod_eq_of_lt h]
  let J (i j k l) := Co (fun x => Ph 1 i x * Ph 1 j x) (fun x => Ph 1 k x * Ph 1 l x)
  rw [upp]; refine congrArg₂ _ (congrArg₂ _ (congrArg₂ _ ?_ ?_) ?_) rfl
  --> ⊢ 1 / 2 * ∑ i, DD (Ph 1 (↑i % 14)) (Ph 1 (↑i % 14)) = ∑ i ∈ range 14, KK 1 i i
  · simp only [KK_eq H]; rw [sp fun i _ => KK 1 i i, sum_add_distrib]; /-> ⊢ 1 / 2 * (∑ x ∈ range 14, KK 1 x x + ∑ x ∈ range 14, KK 1 x x) = ∑ i ∈ range 14, KK 1 i i -/ ring
  --> ⊢ … = 4 * ∑ a ∈ range no, ∑ b ∈ range (a + 1), qw a b * E2 a b
  · trans ∑ i ∈ range 14, ∑ j ∈ range 14, (2 * J i i j j - J i j j i)
    --> ⊢ … = ∑ i ∈ range 14, ∑ j ∈ range 14, (2 * J i i j j - J i j j i)
    · let f (i) (p : Prop) (j) (q : Prop) := J i i j j - @ite _ (p ↔ q) (Classical.dec _) (J i j j i) 0
      trans (∑ i : Fin 28, ∑ j : Fin 28, f (i.val%14) (i.val<14) (j.val%14) (j.val<14))/2
      --> ⊢ … = (∑ i, ∑ j, f (↑i % 14) (↑i < 14) (↑j % 14) (↑j < 14)) / 2
      · simp only [f, J]; /-> ⊢ … = (∑ x, ∑ x_1, ((Co (fun x_2 => Ph 1 (↑x % 14) x_2 * Ph 1 (↑x % 14) x_2) fun x => Ph 1 (↑x_1 % 14) x * Ph 1 (↑x_1 % 14) x) - if ↑x < 14 ↔ ↑x_1 < 14 then Co (fun x_2 => Ph 1 (↑x % 14) x_2 * Ph 1 (↑x_1 % 14) x_2) fun x_2 => Ph 1 (↑x_1 % 14) x_2 * Ph 1 (↑x % 14) x_2 else 0)) / 2 -/ congr!
      --> ⊢ (∑ i, ∑ j, f (↑i % 14) (↑i < 14) (↑j % 14) (↑j < 14)) / 2 = …
      simp only [sp (f _ _)]; rw [sp fun i p => ∑ j ∈ range 14, (f i p j True + f i p j False)]
      --> ⊢ (∑ i ∈ range 14, (∑ j ∈ range 14, (f i True j True + f i True j False) + ∑ j ∈ range 14, (f i False j True + f i False j False))) / 2 = …
      simp only [← sum_add_distrib, sum_div]; /-> ⊢ ∑ x ∈ range 14, ∑ i ∈ range 14, (f x True i True + f x True i False + (f x False i True + f x False i False)) / 2 = … -/ exact sumc fun _ _ => sumc fun _ _ => by simp [f]; /-> x✝³ : ℕ;  x✝² : x✝³ < 14;  x✝¹ : ℕ;  x✝ : x✝¹ < 14  ⊢ (J x✝³ x✝³ x✝¹ x✝¹ - J x✝³ x✝¹ x✝¹ x✝³ + J x✝³ x✝³ x✝¹ x✝¹ + (J x✝³ x✝³ x✝¹ x✝¹ + (J x✝³ x✝³ x✝¹ x✝¹ - J x✝³ x✝¹ x✝¹ x✝³))) / 2 = 2 * J x✝³ x✝³ x✝¹ x✝¹ - J x✝³ x✝¹ x✝¹ x✝³ -/ ring
    --> ⊢ ∑ i ∈ range 14, ∑ j ∈ range 14, (2 * J i i j j - J i j j i) = …
    let W (a b c d) := qk a b * (qk c d * ck (qs a b + qs c d) (d2 (pt (qm a b)) (pt (qm c d))))
    have e (i j k l) : J i j k l = ∑ a ∈ range no, orb 1 i a * ∑ b ∈ range no, orb 1 j b * ∑ c ∈ range no, orb 1 k c * ∑ d ∈ range no, orb 1 l d * W a b c d := by
      have g := (Ph_gs H 1 k).mul (Ph_gs H 1 l)
      --> g : GS fun x => Ph 1 k x * Ph 1 l x
      simp only [J]; rw [pr i j, Co_lc (fun a h => .lc (Qg a h)) g]; refine sumcc fun a ha => ?_
      --> a : ℕ;  ha : a < no  ⊢ (Co (LC no (orb 1 j) (Q a)) fun x => Ph 1 k x * Ph 1 l x) = …
      rw [Co_lc (Qg a ha) g]; refine sumcc fun b hb => ?_
      --> b : ℕ;  hb : b < no
      --> ⊢ (Co (Q a b) fun x => Ph 1 k x * Ph 1 l x) = ∑ c ∈ range no, orb 1 k c * ∑ d ∈ range no, orb 1 l d * W a b c d
      rw [pr, Co_lc' (fun a h => .lc (Qg a h)) (Qg a ha b hb)]; refine sumcc fun c hc => ?_
      --> c : ℕ;  hc : c < no  ⊢ Co (Q a b) (LC no (orb 1 l) (Q c)) = ∑ d ∈ range no, orb 1 l d * W a b c d
      rw [Co_lc' (Qg c hc) (Qg a ha b hb)]; refine sumcc fun d hd => ?_
      --> d : ℕ;  hd : d < no  ⊢ Co (Q a b) (Q c d) = W a b c d
      simp only [Q, PP, G_mul (ps ha hb), G_mul (ps hc hd)]; /-> ⊢ (Co (fun x => rexp (-(pa a * pa b / (pa a + pa b)) * d2 (pt (pc a)) (pt (pc b))) * G (pa a + pa b) (mid (pa a) (pa b) (pt (pc a)) (pt (pc b))) x) fun x => rexp (-(pa c * pa d / (pa c + pa d)) * d2 (pt (pc c)) (pt (pc d))) * G (pa c + pa d) (mid (pa c) (pa d) (pt (pc c)) (pt (pc d))) x) = W a b c d -/ exact Co_g H (ps ha hb) (ps hc hd) ..
    let T (a b c d) := (2 * DM a b * DM c d - DM a d * DM b c) * W a b c d
    trans ∑ a ∈ range no, ∑ b ∈ range no, ∑ c ∈ range no, ∑ d ∈ range no, T a b c d
    --> ⊢ … = ∑ a ∈ range no, ∑ b ∈ range no, ∑ c ∈ range no, ∑ d ∈ range no, T a b c d
    · simp only [e, mul_sum, ← sum_sub_distrib]; simp only [sum_comm (s := range 14) (t := range no)]
      --> ⊢ ∑ x ∈ range no, ∑ x_1 ∈ range no, ∑ x_2 ∈ range no, ∑ y ∈ range no, ∑ x_3 ∈ range 14, ∑ x_4 ∈ range 14, (2 * (orb 1 x_3 x * (orb 1 x_3 x_1 * (orb 1 x_4 x_2 * (orb 1 x_4 y * W x x_1 x_2 y)))) - orb 1 x_3 x * (orb 1 x_4 x_1 * (orb 1 x_4 x_2 * (orb 1 x_3 y * W x x_1 x_2 y)))) = …
      refine sumc fun _ _ => sumc fun _ _ => sumc fun _ _ => sumc fun _ _ => ?_
      --> x✝⁷ : ℕ;  x✝⁶ : x✝⁷ < no;  x✝⁵ : ℕ;  x✝⁴ : x✝⁵ < no;  x✝³ : ℕ;  x✝² : x✝³ < no;  x✝¹ : ℕ
      --> x✝ : x✝¹ < no
      --> ⊢ ∑ x ∈ range 14, ∑ x_1 ∈ range 14, (2 * (orb 1 x x✝⁷ * (orb 1 x x✝⁵ * (orb 1 x_1 x✝³ * (orb 1 x_1 x✝¹ * W x✝⁷ x✝⁵ x✝³ x✝¹)))) - orb 1 x x✝⁷ * (orb 1 x_1 x✝⁵ * (orb 1 x_1 x✝³ * (orb 1 x x✝¹ * W x✝⁷ x✝⁵ x✝³ x✝¹)))) = T x✝⁷ x✝⁵ x✝³ x✝¹
      simp only [T, DM]; rw [mul_assoc (2:ℝ), sum_mul_sum, sum_mul_sum]; simp only [mul_sum, ← sum_sub_distrib, sum_mul]
      --> ⊢ … = ∑ x ∈ range 14, ∑ i ∈ range 14, (2 * (orb 1 x x✝⁷ * orb 1 x x✝⁵ * (orb 1 i x✝³ * orb 1 i x✝¹)) - orb 1 x x✝⁷ * orb 1 x x✝¹ * (orb 1 i x✝⁵ * orb 1 i x✝³)) * W x✝⁷ x✝⁵ x✝³ x✝¹
      exact sumc fun _ _ => sumc fun _ _ => by ring
    --> ⊢ ∑ a ∈ range no, ∑ b ∈ range no, ∑ c ∈ range no, ∑ d ∈ range no, T a b c d = …
    have Ds (a b) : DM a b = DM b a := by simp only [DM, mul_comm]
    have W1 (a b c d) : W a b c d = W c d a b := by simp only [W]; rw [d2_comm, add_comm]; /-> ⊢ qk a b * (qk c d * ck (qs c d + qs a b) (d2 (pt (qm c d)) (pt (qm a b)))) = qk c d * (qk a b * ck (qs c d + qs a b) (d2 (pt (qm c d)) (pt (qm a b)))) -/ ring
    have W2 (a b c d) : W a b c d = W b a c d := by
      have : pd2 a b = pd2 b a := by unfold pd2; /-> ⊢ (pc a 0 - pc b 0) ^ 2 + (pc a 1 - pc b 1) ^ 2 + (pc a 2 - pc b 2) ^ 2 = (pc b 0 - pc a 0) ^ 2 + (pc b 1 - pc a 1) ^ 2 + (pc b 2 - pc a 2) ^ 2 -/ ring
      simp only [W, qk, qs, pt, qm, this, add_comm (pa a) (pa b), mul_comm (pa a) (pa b), add_comm (pa a * _) (pa b * _)]
    let U (a b c d) := (if a = b then 0.5 else 1) * (if c = d then 0.5 else 1) * (4*DM a b*DM c d - DM a d*DM b c - DM a c*DM b d) * W a b c d
    trans ∑ a ∈ range no, ∑ c ∈ range no, ∑ b ∈ range (a+1), ∑ d ∈ range (c+1), 2 * U a b c d
    --> ⊢ … = ∑ a ∈ range no, ∑ c ∈ range no, ∑ b ∈ range (a + 1), ∑ d ∈ range (c + 1), 2 * U a b c d
    · rw [tri]; refine sumc fun a _ => ?_
      --> a : ℕ;  x✝ : a < no
      --> ⊢ ∑ b ∈ range (a + 1), (if a = b then 0.5 else 1) * (… + ∑ c ∈ range no, ∑ d ∈ range no, T b a c d) = …
      rw [sum_comm]; refine sumc fun b _ => ?_
      --> b : ℕ;  x✝ : b < a + 1  ⊢ … = ∑ x ∈ range no, ∑ d ∈ range (x + 1), 2 * U a b x d
      rw [tri no (T a b), tri no (T b a)]; simp only [← sum_add_distrib, mul_sum]; refine sumc fun c _ => sumc fun d _ => ?_
      --> c : ℕ;  x✝¹ : c < no;  d : ℕ;  x✝ : d < c + 1
      --> ⊢ (if a = b then 0.5 else 1) * ((if c = d then 0.5 else 1) * (T a b c d + T a b d c) + (if c = d then 0.5 else 1) * (T b a c d + T b a d c)) = 2 * U a b c d
      simp only [T, U, W2 b a, W1 a b, W2 d c, Ds b a, Ds d c]; ring
    --> ⊢ ∑ a ∈ range no, ∑ c ∈ range no, ∑ b ∈ range (a + 1), ∑ d ∈ range (c + 1), 2 * U a b c d = …
    rw [tri, mul_sum]; refine sumc fun a _ => ?_
    --> a : ℕ;  x✝ : a < no
    --> ⊢ ∑ b ∈ range (a + 1), (if a = b then 0.5 else 1) * (∑ b_1 ∈ range (a + 1), ∑ d ∈ range (b + 1), 2 * U a b_1 b d + ∑ b_1 ∈ range (b + 1), ∑ d ∈ range (a + 1), 2 * U b b_1 a d) = 4 * …
    rw [sumc (f := fun b => qw a b * E2 a b) fun b h => by rw [E2, if_pos (by omega)]]
    --> ⊢ … = 4 * ∑ i ∈ range (a + 1), qw a i * ∑ c ∈ range (a + 1), (if a = c then 0.5 else 1) * ∑ d ∈ range (c + 1), qw c d * (4 * DM a i * DM c d - DM a d * DM i c - DM a c * DM i d) * ck (qs a i + qs c d) ((qm a i 0 - qm c d 0) ^ 2 + (qm a i 1 - qm c d 1) ^ 2 + (qm a i 2 - qm c d 2) ^ 2)
    simp only [mul_sum]; rw [sum_comm]; refine sumc fun c _ => ?_
    --> c : ℕ;  x✝ : c < a + 1
    --> ⊢ (if a = c then 0.5 else 1) * (∑ b ∈ range (a + 1), ∑ d ∈ range (c + 1), 2 * U a b c d + ∑ b ∈ range (c + 1), ∑ d ∈ range (a + 1), 2 * U c b a d) = ∑ x ∈ range (a + 1), ∑ i ∈ range (c + 1), 4 * (qw a x * ((if a = c then 0.5 else 1) * (qw c i * (4 * DM a x * DM c i - DM a i * DM x c - DM a c * DM x i) * ck (qs a x + qs c i) ((qm a x 0 - qm c i 0) ^ 2 + (qm a x 1 - qm c i 1) ^ 2 + (qm a x 2 - qm c i 2) ^ 2))))
    rw [sum_comm (s := range (c+1))]; simp only [← sum_add_distrib, mul_sum]; refine sumc fun b _ => sumc fun d _ => ?_
    --> b : ℕ;  x✝¹ : b < a + 1;  d : ℕ;  x✝ : d < c + 1
    --> ⊢ (if a = c then 0.5 else 1) * (2 * U a b c d + 2 * U c d a b) = 4 * (qw a b * ((if a = c then 0.5 else 1) * (qw c d * (4 * DM a b * DM c d - DM a d * DM b c - DM a c * DM b d) * ck (qs a b + qs c d) ((qm a b 0 - qm c d 0) ^ 2 + (qm a b 1 - qm c d 1) ^ 2 + (qm a b 2 - qm c d 2) ^ 2))))
    simp only [U, W1 c d a b, Ds c b, Ds d a, Ds c a, Ds d b]; simp only [W, qw, d2, pt0, pt1, pt2]; generalize ck _ _ = z; /-> z : ℝ  ⊢ (long) -/ ring
  --> ⊢ (∑ i, …) = 2 * ∑ i ∈ range 14, ∑ p ∈ range no, orb 1 i p * ∑ q ∈ range no, orb 1 i q * VN p q
  · rw [sp fun i _ => ∑ B ∈ range 6, -ZZ B * Nu (RB B) fun x => Ph 1 i x * Ph 1 i x, sum_add_distrib, ← two_mul]
    --> ⊢ (2 * ∑ x ∈ range 14, ∑ B ∈ range 6, -ZZ B * Nu (RB B) fun x_1 => Ph 1 x x_1 * Ph 1 x x_1) = …
    refine congrArg _ (sumc fun i _ => ?_)
    --> i : ℕ;  x✝ : i < 14  ⊢ (∑ B ∈ range 6, -ZZ B * Nu (RB B) fun x => Ph 1 i x * Ph 1 i x) = …
    have e (B) : Nu (RB B) (fun x => Ph 1 i x * Ph 1 i x) = ∑ a ∈ range no, orb 1 i a * ∑ b ∈ range no, orb 1 i b * (qk a b * ck (qs a b) (d2 (pt (qm a b)) (RB B))) := by
      rw [pr, Nu_lc fun a h => .lc (Qg a h)]; refine sumcc fun a ha => ?_
      --> a : ℕ;  ha : a < no  ⊢ Nu (RB B) (LC no (orb 1 i) (Q a)) = …
      rw [Nu_lc (Qg a ha)]; refine sumcc fun b hb => ?_
      --> b : ℕ;  hb : b < no  ⊢ Nu (RB B) (Q a b) = qk a b * ck (qs a b) (d2 (pt (qm a b)) (RB B))
      have p := ps ha hb
      --> p : 0 < pa a + pa b
      simp only [Nu, Q, PP, G_mul p, G_heat p, mul_div_assoc _ _ ‖_‖, integral_const_mul]
      --> ⊢ rexp (-(pa a * pa b / (pa a + pa b)) * d2 (pt (pc a)) (pt (pc b))) * (mass (pa a + pa b) * ∫ (a_1 : Space), heat (pa a + pa b)⁻¹ (mid (pa a) (pa b) (pt (pc a)) (pt (pc b))) a_1 / ‖a_1 - RB B‖) = …
      rw [(Nu_heat (inv_pos.2 p) _ _).2, hK_eq (inv_pos.2 p), ck_eq H (inv_pos.2 p), ← mul_assoc, inv_eq_one_div]; /-> ⊢ … * mass (pa a + pa b) * ck (1 / (pa a + pa b)) (d2 … (RB B)) = … -/ rfl
    simp only [e]; simp only [VN, mul_sum, sum_comm (s := range 6) (t := range no), d2, RB, pt0, pt1, pt2]
    --> ⊢ ∑ x ∈ range no, ∑ y ∈ range no, ∑ x_1 ∈ range 6, -ZZ x_1 * (orb 1 i x * (orb 1 i y * (qk x y * ck (qs x y) ((qm x y 0 - R x_1 0) ^ 2 + (qm x y 1 - R x_1 1) ^ 2 + (qm x y 2 - R x_1 2) ^ 2)))) = ∑ x ∈ range no, ∑ x_1 ∈ range no, ∑ i_1 ∈ range 6, orb 1 i x * (orb 1 i x_1 * (-ZZ i_1 * (qk x x_1 * ck (qs x x_1) ((qm x x_1 0 - R i_1 0) ^ 2 + (qm x x_1 1 - R i_1 1) ^ 2 + (qm x x_1 2 - R i_1 2) ^ 2))))
    exact sumc fun _ _ => sumc fun _ _ => sumc fun _ _ => by ring
end
end
section
open MeasureTheory Real Finset Filter Topology Numerics
noncomputable section
def Th_0 (j : ℕ) := TH (cw_0 j) (cb_0 j) (RB 0)
def Nr_0 (B r j : ℕ) := LC 5 (ncf_0 r j) fun t => G (nx_0 r j t) (RB B)
def Nm_0 (j : ℕ) (z : Space) := ∑ B ∈ range 6, Nr_0 B B j z
def Nf_0 (k j : ℕ) (z : Space) := PY (RB 0) (mp_0 k) z * Nr_0 0 (mr_0 k) j z
def Rt_0 (r : ℕ) (s : ℝ) := ∑ j ∈ range 20, ∑ p ∈ range 14, ∑ t ∈ range 5, lc0_0 r j p t * exp (-la0_0 r j p t * s)
def Ra_0 (B r : ℕ) := LC (ne+1) (rc_0 r) fun e => G (ea e) (RB B)
def Ub_0 (k i : ℕ) (x : Space) := ∑ t ∈ range 2, PY (RB 0) (up_0 k i t) x * LC nb_0 (bc_0 (ur_0 k i t)) (fun e => G (be_0 e) (RB 0)) x
def Ta_0 (r p k i : ℕ) (x : Space) := Ra_0 0 r x * (PY (RB 0) p x * Ub_0 k i x)
def Ft_0 (k : ℕ) (x : Space) := if k < nk_0 then WI Th_0 (Nf_0 k) (GZ x) else 1
def Et_0 (y k i : ℕ) := LC (el_0 y k) (ec_0 y k i) fun s x => Ft_0 (ef_0 y k s) x * Ub_0 (ek_0 y k s) (ei_0 y k i s) x
def Ea_0 (y k i : ℕ) := LC (el_0 y k) (ec_0 y k i) fun s => Ta_0 (mr_0 (ef_0 y k s)) (mp_0 (ef_0 y k s)) (ek_0 y k s) (ei_0 y k i s)
variable (H : Facts)
include H
lemma Rt_ap_0 {r} (h : r < ni_0) (B x) : |Rt_0 r (d2 x (RB B)) - Ra_0 B r x| ≤ dl_0 r := by
  obtain ⟨a,b,c,d,e⟩ := H.hsup_0 r h
  --> a : 0 < lam_0 r;  b : 0 ≤ dl_0 r;  c : rc_0 r ne = 0;  d : ∀ u < 1400 + ne, 0 < la_0 r u
  --> e : sup_0 r ≤ dl_0 r ^ 2
  simp only [sup_0, zsk] at e
  --> e : ∑ x ∈ range (1400 + ne), lc_0 r x * ∑ x_1 ∈ range (1400 + ne), lc_0 r x_1 * ((lam_0 r + la_0 r x * la_0 r x_1 / lam_0 r) / (la_0 r x + la_0 r x_1)) ≤ dl_0 r ^ 2
  refine le_trans (le_of_eq (congrArg _ ?_)) (sup_bd a b d e (d2_nn x (RB B)))
  --> ⊢ Rt_0 r (d2 x (RB B)) - Ra_0 B r x = ∑ u ∈ range (1400 + ne), lc_0 r u * rexp (-la_0 r u * d2 x (RB B))
  rw [sum_range_add, Ra_0, LC, sum_range_succ _ ne, c, zero_mul, add_zero, sub_eq_add_neg, ← sum_neg_distrib]
  --> ⊢ Rt_0 r (d2 x (RB B)) + ∑ x_1 ∈ range ne, -(rc_0 r x_1 * G (ea x_1) (RB B) x) = ∑ x_1 ∈ range 1400, lc_0 r x_1 * rexp (-la_0 r x_1 * d2 x (RB B)) + ∑ x_1 ∈ range ne, lc_0 r (1400 + x_1) * rexp (-la_0 r (1400 + x_1) * d2 x (RB B))
  refine congrArg₂ _ ?_ (sumc fun i _ => by simp [lc_0, la_0, G])
  --> ⊢ Rt_0 r (d2 x (RB B)) = ∑ x_1 ∈ range 1400, lc_0 r x_1 * rexp (-la_0 r x_1 * d2 x (RB B))
  rw [Rt_0, ← sum_dm 20 14, ← sum_dm _ 5]
  --> ⊢ ∑ u ∈ range (20 * 14 * 5), lc0_0 r (u / 5 / 14) (u / 5 % 14) (u % 5) * rexp (-la0_0 r (u / 5 / 14) (u / 5 % 14) (u % 5) * d2 x (RB B)) = …
  exact sumc (n := 1400) fun i hi => by simp only [lc_0, la_0, if_pos hi]
lemma Nr_n_0 {r j} (h : r < ni_0) (k : j < 20) (B) : Nice (Nr_0 B r j) := .lc fun t ht => G_nice (H.hnx_0.2 r h j k t ht) _
lemma Ft_eq_0 {k} (h : k < nk_0) (x) : Ft_0 k x = PY (RB 0) (mp_0 k) x * Rt_0 (mr_0 k) (d2 x (RB 0)) := by
  obtain ⟨a,b,c,d,e,f,g⟩ := H.hmd_0 k h
  --> a : 7 ≤ mr_0 k;  b : mr_0 k < ni_0;  c : mp_0 k < npol;  d : dg_0 (mr_0 k) = yd (mp_0 k)
  --> e : yd (mp_0 k) ≤ 3;  f : ∀ t < yn (mp_0 k), ∀ c < 3, ye (mp_0 k) t c % 2 = ye (mp_0 k) 0 c % 2
  --> g : ∑ t ∈ range (yn (mp_0 k)), yc (mp_0 k) t * ↑(ye (mp_0 k) t 0 * (ye (mp_0 k) t 0 - 1) + ye (mp_0 k) t 1 * (ye (mp_0 k) t 1 - 1) + ye (mp_0 k) t 2 * (ye (mp_0 k) t 2 - 1)) = 0
  rw [Ft_0, if_pos h, Rt_0, mul_sum]; refine sumc fun j hj => ?_
  --> j : ℕ;  hj : j < 20
  --> ⊢ ∫ (z : Space), Th_0 j z * (Nf_0 k j z * GZ x j z) = PY (RB 0) (mp_0 k) x * ∑ p ∈ range 14, ∑ t ∈ range 5, lc0_0 (mr_0 k) j p t * rexp (-la0_0 (mr_0 k) j p t * d2 x (RB 0))
  simp only [lc0_0, la0_0, if_neg (show mr_0 k ≠ 6 by omega), d]
  --> ⊢ … = PY (RB 0) (mp_0 k) x * ∑ x_1 ∈ range 14, ∑ x_2 ∈ range 5, cw_0 j * tc x_1 * ncf_0 (mr_0 k) j x_2 * ms (cb_0 j * ↑(x_1 + 5) + nx_0 (mr_0 k) j x_2 + sa j) * (sa j / (cb_0 j * ↑(x_1 + 5) + nx_0 (mr_0 k) j x_2 + sa j)) ^ yd (mp_0 k) * rexp (-((cb_0 j * ↑(x_1 + 5) + nx_0 (mr_0 k) j x_2) * sa j / (cb_0 j * ↑(x_1 + 5) + nx_0 (mr_0 k) j x_2 + sa j)) * d2 x (RB 0))
  exact (conv_hi (harmY H _ c e f g) (H.hsa j hj) (H.hc_0 j hj).2 (H.hnx_0.2 _ b j hj) x).2
lemma Ft_n_0 {k} (h : k < nk_0) : Nice (Ft_0 k) := by
  obtain ⟨a,b,-⟩ := H.hmd_0 k h
  --> a : 7 ≤ mr_0 k;  b : mr_0 k < ni_0
  rw [funext (Ft_eq_0 H h)]
  --> ⊢ Nice fun x => PY (RB 0) (mp_0 k) x * Rt_0 (mr_0 k) (d2 x (RB 0))
  refine Nice.py (.sum fun j hj => .sum fun p _ => .sum fun t ht => .cmul _ (G_nice ?_ _)) _ _
  --> j : ℕ;  hj : j ∈ range 20;  p : ℕ;  x✝ : p ∈ range 14;  t : ℕ;  ht : t ∈ range 5
  --> ⊢ 0 < la0_0 (mr_0 k) j p t
  rw [mem_range] at hj ht
  --> hj : j < 20;  ht : t < 5
  have := H.hsa j hj; have := (H.hc_0 j hj).2; have := H.hnx_0.2 _ b j hj t ht
  --> this✝¹ : 0 < sa j;  this✝ : 0 ≤ cb_0 j;  this : 0 < nx_0 (mr_0 k) j t
  rw [la0_0, if_neg (by omega)]; /-> ⊢ 0 < (cb_0 j * ↑(p + 5) + nx_0 (mr_0 k) j t) * sa j / (cb_0 j * ↑(p + 5) + nx_0 (mr_0 k) j t + sa j) -/ positivity
lemma pot_0 (x) : ∑ B ∈ range 6, ∑ e ∈ range ne, vb_0 B e * G (ea e) (RB B) x - cst_0 ≤ WI Th_0 Nm_0 (GZ x) - WI Th_0 (GZ x) (GZ x)/2 := by
  have n7 := H.hnx_0.1
  --> n7 : 7 ≤ ni_0
  have a : WI Th_0 Nm_0 (GZ x) = ∑ B ∈ range 6, Rt_0 B (d2 x (RB B)) := by
    unfold Rt_0; rw [sum_comm]; refine sumc fun j hj => ?_
    --> j : ℕ;  hj : j < 20
    --> ⊢ ∫ (z : Space), Th_0 j z * (Nm_0 j z * GZ x j z) = ∑ x_1 ∈ range 6, ∑ p ∈ range 14, ∑ t ∈ range 5, lc0_0 x_1 j p t * rexp (-la0_0 x_1 j p t * d2 x (RB x_1))
    simp only [Nm_0, sum_mul, mul_sum]; refine (HI.sum _ fun B hB => ?_).2
    --> B : ℕ;  hB : B ∈ range 6
    --> ⊢ HI (fun z => Th_0 j z * (Nr_0 B B j z * GZ x j z)) (∑ p ∈ range 14, ∑ t ∈ range 5, lc0_0 B j p t * rexp (-la0_0 B j p t * d2 x (RB B)))
    rw [mem_range] at hB
    --> hB : B < 6
    refine (conv_hi (w := cw_0 j) (c := ncf_0 B j) (harm1 (RB B)) (H.hsa j hj) (H.hc_0 j hj).2 (H.hnx_0.2 B (by omega) j hj) x).cg (fun z => ?_) ?_
    --> z : Space
    --> ⊢ … = TH (cw_0 j) (cb_0 j) (RB B) z * (1 * LC 5 (ncf_0 B j) (fun t => G (nx_0 B j t) (RB B)) z * G (sa j) x z)
    · simp only [Nr_0, LC, one_mul, sum_mul, mul_sum, Th_0, GZ]; refine sumc fun t ht => ?_
      --> t : ℕ;  ht : t < 5
      --> ⊢ TH (cw_0 j) (cb_0 j) (RB 0) z * (ncf_0 B j t * G (nx_0 B j t) (RB B) z * G (sa j) x z) = TH (cw_0 j) (cb_0 j) (RB B) z * (ncf_0 B j t * G (nx_0 B j t) (RB B) z * G (sa j) x z)
      rcases H.hloc_0 B hB j hj t ht with h|h|h
      --> h : cb_0 j = 0
      · simp only [h, TH, LC, G, zero_mul, neg_zero]
      --> h : B = 0
      · rw [h]
      --> h : ncf_0 B j t = 0
      · simp [h]
    --> ⊢ ∑ p ∈ range 14, … = 1 * ∑ p ∈ range 14, ∑ t ∈ range 5, cw_0 j * tc p * ncf_0 B j t * ms (cb_0 j * ↑(p + 5) + nx_0 B j t + sa j) * (sa j / (cb_0 j * ↑(p + 5) + nx_0 B j t + sa j)) ^ 0 * rexp (-((cb_0 j * ↑(p + 5) + nx_0 B j t) * sa j / (cb_0 j * ↑(p + 5) + nx_0 B j t + sa j)) * d2 x (RB B))
    · simp only [lc0_0, la0_0, if_neg hB.ne, H.hdg_0 B hB, one_mul]
  have b : WI Th_0 (GZ x) (GZ x) = Rt_0 6 (d2 x (RB 0)) + sc_0 := by
    simp only [Rt_0, sc_0, ← sum_add_distrib]; refine sumc fun j hj => ?_
    --> j : ℕ;  hj : j < 20
    --> ⊢ ∫ (z : Space), Th_0 j z * (GZ x j z * GZ x j z) = ∑ x_1 ∈ range 14, (∑ t ∈ range 5, lc0_0 6 j x_1 t * rexp (-la0_0 6 j x_1 t * d2 x (RB 0)) + if cb_0 j = 0 then cw_0 j * tc x_1 * ms (2 * sa j) else 0)
    have := (H.hc_0 j hj).2
    --> this : 0 ≤ cb_0 j
    refine (HI.lc 14 (fun p => cw_0 j * tc p) fun p _ => harm1 (RB 0) (2*sa j) (cb_0 j * (p+5:ℕ)) (by linarith [H.hsa j hj]) (by positivity) x).cg (fun z => ?_) (sumc fun p _ => ?_) |>.2
    --> z : Space
    --> ⊢ Th_0 j z * (GZ x j z * GZ x j z) = ∑ i ∈ range 14, cw_0 j * tc i * ((fun x => 1) z * (G (cb_0 j * ↑(i + 5)) (RB 0) z * G (2 * sa j) x z))
    · simp only [Th_0, TH, LC, sum_mul, GZ, two_mul, G_add, one_mul, mul_assoc]
    --> p : ℕ;  x✝ : p < 14
    --> ⊢ (∑ t ∈ range 5, lc0_0 6 j p t * rexp (-la0_0 6 j p t * d2 x (RB 0)) + if cb_0 j = 0 then cw_0 j * tc p * ms (2 * sa j) else 0) = cw_0 j * tc p * (mass (cb_0 j * ↑(p + 5) + 2 * sa j) * (2 * sa j / (cb_0 j * ↑(p + 5) + 2 * sa j)) ^ 0 * G (cb_0 j * ↑(p + 5) * (2 * sa j) / (cb_0 j * ↑(p + 5) + 2 * sa j)) (RB 0) x * (fun x => 1) x)
    · by_cases h : cb_0 j = 0
      --> h : cb_0 j = 0
      · simp [lc0_0, h, G, show ms = mass from rfl]
      --> h : ¬cb_0 j = 0
      · simp only [lc0_0, la0_0, if_true, if_neg h, sum_const, card_range, nsmul_eq_mul, G, show ms = mass from rfl]; /-> ⊢ ↑5 * (cw_0 j * tc p * mass (cb_0 j * ↑(p + 5) + 2 * sa j) / 5 * rexp (-… * d2 x (RB 0))) + 0 = cw_0 j * tc p * (mass (cb_0 j * ↑(p + 5) + 2 * sa j) * (2 * sa j / (cb_0 j * ↑(p + 5) + 2 * sa j)) ^ 0 * rexp (-(cb_0 j * ↑(p + 5) * (2 * sa j) / (cb_0 j * ↑(p + 5) + 2 * sa j)) * d2 x (RB 0)) * 1) -/ ring
  have r {r} (h : r < ni_0) (B) : Ra_0 B r x = ∑ e ∈ range ne, rc_0 r e * G (ea e) (RB B) x := by
    rw [Ra_0, LC, sum_range_succ, (H.hsup_0 r h).2.2.1]; /-> ⊢ ∑ x_1 ∈ range ne, rc_0 r x_1 * G (ea x_1) (RB B) x + 0 * G (ea ne) (RB B) x = … -/ simp
  have c := suml (n := 6) fun B h => (abs_le.1 (Rt_ap_0 H (r := B) (by omega) B x)).1
  --> c : ∑ i ∈ range 6, -dl_0 i ≤ ∑ i ∈ range 6, (Rt_0 i (d2 x (RB i)) - Ra_0 i i x)
  have d := (abs_le.1 (Rt_ap_0 H (r := 6) (by omega) 0 x)).2
  --> d : Rt_0 6 (d2 x (RB 0)) - Ra_0 0 6 x ≤ dl_0 6
  rw [sum_neg_distrib, sum_sub_distrib, sumc (n := 6) fun B h => r (r := B) (by omega) B] at c
  --> c : -∑ x ∈ range 6, dl_0 x ≤ ∑ x_1 ∈ range 6, Rt_0 x_1 (d2 x (RB x_1)) - ∑ i ∈ range 6, ∑ e ∈ range ne, rc_0 i e * G (ea e) (RB i) x
  rw [r (by omega)] at d
  --> d : Rt_0 6 (d2 x (RB 0)) - ∑ e ∈ range ne, rc_0 6 e * G (ea e) (RB 0) x ≤ dl_0 6
  simp only [vb_0, sub_mul, sum_sub_distrib, ite_mul, zero_mul, sum_ite_irrel, sum_const_zero, sum_ite_eq', div_mul_eq_mul_div, ← sum_div]
  --> ⊢ (∑ x_1 ∈ range 6, ∑ x_2 ∈ range ne, rc_0 x_1 x_2 * G (ea x_2) (RB x_1) x - if 0 ∈ range 6 then (∑ i ∈ range ne, rc_0 6 i * G (ea i) (RB 0) x) / 2 else 0) - cst_0 ≤ …
  rw [if_pos (by simp), a, b, cst_0]; /-> ⊢ … - … - (∑ B ∈ range 6, dl_0 B + (sc_0 + dl_0 6) / 2) ≤ ∑ B ∈ range 6, Rt_0 B (d2 x (RB B)) - (Rt_0 6 (d2 x (RB 0)) + sc_0) / 2 -/ linarith
lemma ons_0 (x : XX) : ∑ i, (∑ B ∈ range 6, ∑ e ∈ range ne, vb_0 B e * G (ea e) (RB B) (x i) - cst_0) - (∑ j ∈ range 20, NN_0 j)/2
    + ∑ k ∈ range nk_0, (∑ i, Ft_0 k (x i) - WI Th_0 (Nf_0 k) Nm_0)^2/2 ≤ ∑ i, ∑ j ∈ Iio i, WI Th_0 (GZ (x i)) (GZ (x j)) := by
  have n7 := H.hnx_0.1
  --> n7 : 7 ≤ ni_0
  have e : WI Th_0 Nm_0 Nm_0 = ∑ j ∈ range 20, NN_0 j := sumc fun j hj => by
    --> j : ℕ;  hj : j < 20  ⊢ ∫ (z : Space), Th_0 j z * (Nm_0 j z * Nm_0 j z) = NN_0 j
    simp only [Nm_0, sum_mul_sum]; simp only [mul_sum]
    --> ⊢ ∫ (z : Space), ∑ x ∈ range 6, ∑ i ∈ range 6, Th_0 j z * (Nr_0 x x j z * Nr_0 i i j z) = NN_0 j
    refine (HI.sum _ fun B hB => HI.sum _ fun C hC => ?_).2
    --> B : ℕ;  hB : B ∈ range 6;  C : ℕ;  hC : C ∈ range 6
    --> ⊢ HI (fun z => Th_0 j z * (Nr_0 B B j z * Nr_0 C C j z)) (∑ t ∈ range 5, ncf_0 B j t * ∑ u ∈ range 5, ncf_0 C j u * ∑ p ∈ range 14, cw_0 j * tc p * t3_0 (nx_0 B j t) B (nx_0 C j u) C (cb_0 j * ↑(p + 5)))
    rw [mem_range] at hB hC
    --> hB : B < 6;  hC : C < 6
    --> ⊢ HI ((fun i z => Th_0 j z * (Nr_0 B B j z * Nr_0 i i j z)) C) ((fun C => ∑ t ∈ range 5, …) C)
    refine HI.cg (f := fun z => Nr_0 B B j z * (Nr_0 C C j z * Th_0 j z)) ?_ (fun _ => by ring) rfl
    --> ⊢ HI (fun z => Nr_0 B B j z * (Nr_0 C C j z * Th_0 j z)) …
    unfold Nr_0 Th_0 TH; xp t ht; xp u hu; xp p hp
    --> t : ℕ;  ht : t < 5;  u : ℕ;  hu : u < 5;  p : ℕ;  hp : p < 14
    --> ⊢ HI (fun x => G (nx_0 B j t) (RB B) x * (G (nx_0 C j u) (RB C) x * G (cb_0 j * ↑(p + 5)) (RB 0) x)) (t3_0 (nx_0 B j t) B (nx_0 C j u) C (cb_0 j * ↑(p + 5)))
    exact ov3 (add_pos (H.hnx_0.2 B (by omega) j hj t ht) (H.hnx_0.2 C (by omega) j hj u hu)) (mul_nonneg (H.hc_0 j hj).2 (Nat.cast_nonneg _)) _ _ _
  refine le_trans ?_ (onsager Th_0 (fun j h => TH_nn (H.hc_0 j h) _) (fun j h f k => k.th (H.hc_0 j h).2 _ _) (fun i => GZ (x i)) Nm_0 nk_0 Nf_0
    (fun i j h => G_nice (H.hsa j h) _) (fun j h => .sum fun B hB => Nr_n_0 H (by rw [mem_range] at hB; omega) h _)
    (fun k hk j h => (Nr_n_0 H (H.hmd_0 k hk).2.1 h _).py _ _) (psd_cg H.hgam_0 fun k hk l hl => ?_))
  --> ⊢ … ≤ ∑ i, (WI Th_0 Nm_0 (GZ (x i)) - WI Th_0 (GZ (x i)) (GZ (x i)) / 2) - WI Th_0 Nm_0 Nm_0 / 2 + ∑ k ∈ range nk_0, (∑ i, WI Th_0 (Nf_0 k) (GZ (x i)) - WI Th_0 (Nf_0 k) Nm_0) ^ 2 / 2
  · rw [e]; refine add_le_add (sub_le_sub_right (sum_le_sum fun i _ => pot_0 H _) _) (suml fun k hk => ?_)
    --> k : ℕ;  hk : k < nk_0
    --> ⊢ (∑ i, Ft_0 k (x i) - WI Th_0 (Nf_0 k) Nm_0) ^ 2 / 2 ≤ (∑ i, WI Th_0 (Nf_0 k) (GZ (x i)) - WI Th_0 (Nf_0 k) Nm_0) ^ 2 / 2
    simp only [Ft_0, if_pos hk, le_rfl]
  --> k : ℕ;  hk : k < nk_0;  l : ℕ;  hl : l < nk_0
  --> ⊢ (if k = l then 1 else 0) - WI Th_0 (Nf_0 k) (Nf_0 l) = (if k = l then 1 else 0) - ang (mp_0 k) (mp_0 l) 0 0 * GR_0 (mr_0 k) (mr_0 l)
  · obtain ⟨-,a,b,c,-⟩ := H.hmd_0 k hk; obtain ⟨-,a',b',c',-⟩ := H.hmd_0 l hl
    --> a : mr_0 k < ni_0;  b : mp_0 k < npol;  c : dg_0 (mr_0 k) = yd (mp_0 k);  a' : mr_0 l < ni_0
    --> b' : mp_0 l < npol;  c' : dg_0 (mr_0 l) = yd (mp_0 l)
    refine congrArg _ ?_
    --> ⊢ WI Th_0 (Nf_0 k) (Nf_0 l) = ang (mp_0 k) (mp_0 l) 0 0 * GR_0 (mr_0 k) (mr_0 l)
    rw [mul_comm, GR_0, sum_mul]; refine sumc fun j hj => ?_
    --> j : ℕ;  hj : j < 20
    --> ⊢ ∫ (z : Space), Th_0 j z * (Nf_0 k j z * Nf_0 l j z) = (∑ t ∈ range 5, ncf_0 (mr_0 k) j t * ∑ u ∈ range 5, ncf_0 (mr_0 l) j u * ∑ p ∈ range 14, cw_0 j * tc p * mom (cb_0 j * ↑(p + 5) + nx_0 (mr_0 k) j t + nx_0 (mr_0 l) j u) (dg_0 (mr_0 k) + dg_0 (mr_0 l))) * ang (mp_0 k) (mp_0 l) 0 0
    refine (HI.cg (f := fun z => Nr_0 0 (mr_0 k) j z * (Nr_0 0 (mr_0 l) j z * (Th_0 j z * (PY (RB 0) (mp_0 k) z * PY (RB 0) (mp_0 l) z)))) ?_ (fun _ => by unfold Nf_0; ring) rfl).2
    --> ⊢ HI (fun z => Nr_0 0 (mr_0 k) j z * (Nr_0 0 (mr_0 l) j z * (Th_0 j z * (PY (RB 0) (mp_0 k) z * PY (RB 0) (mp_0 l) z)))) (… * ang (mp_0 k) (mp_0 l) 0 0)
    simp only [sum_mul, mul_assoc _ _ (ang _ _ _ _)]
    --> ⊢ HI … (∑ x ∈ range 5, ncf_0 (mr_0 k) j x * ∑ x_1 ∈ range 5, ncf_0 (mr_0 l) j x_1 * ∑ x_2 ∈ range 14, cw_0 j * tc x_2 * (mom (cb_0 j * ↑(x_2 + 5) + nx_0 (mr_0 k) j x + nx_0 (mr_0 l) j x_1) (dg_0 (mr_0 k) + dg_0 (mr_0 l)) * ang (mp_0 k) (mp_0 l) 0 0))
    unfold Nr_0 Th_0 TH; xp t ht; xp u hu; xp p hp
    --> t : ℕ;  ht : t < 5;  u : ℕ;  hu : u < 5;  p : ℕ;  hp : p < 14
    --> ⊢ HI (fun x => PY (RB 0) (mp_0 k) x * (PY (RB 0) (mp_0 l) x * (G (nx_0 (mr_0 k) j t) (RB 0) x * (G (nx_0 (mr_0 l) j u) (RB 0) x * G (cb_0 j * ↑(p + 5)) (RB 0) x)))) (mom (cb_0 j * ↑(p + 5) + nx_0 (mr_0 k) j t + nx_0 (mr_0 l) j u) (dg_0 (mr_0 k) + dg_0 (mr_0 l)) * ang (mp_0 k) (mp_0 l) 0 0)
    have := H.hnx_0.2 _ a j hj t ht; have := H.hnx_0.2 _ a' j hj u hu; have := (H.hc_0 j hj).2
    --> this✝¹ : 0 < nx_0 (mr_0 k) j t;  this✝ : 0 < nx_0 (mr_0 l) j u;  this : 0 ≤ cb_0 j
    refine (ang_hi H (RB 0) (a := cb_0 j*(p+5:ℕ) + nx_0 (mr_0 k) j t + nx_0 (mr_0 l) j u) (by positivity) b b' H.hy0.1 H.hy0.1).cg (fun z => ?_) ?_
    --> z : Space
    --> ⊢ PY (RB 0) (mp_0 k) z * (PY (RB 0) (mp_0 l) z * (G (nx_0 (mr_0 k) j t) (RB 0) z * (G (nx_0 (mr_0 l) j u) (RB 0) z * G (cb_0 j * ↑(p + 5)) (RB 0) z))) = PY (RB 0) (mp_0 k) z * (PY (RB 0) (mp_0 l) z * (PY (RB 0) 0 z * (PY (RB 0) 0 z * G … (RB 0) z)))
    · simp only [PY0 H, G_add]; /-> ⊢ … = PY (RB 0) (mp_0 k) z * (PY (RB 0) (mp_0 l) z * (1 * (1 * (G (cb_0 j * ↑(p + 5)) (RB 0) z * G (nx_0 (mr_0 k) j t) (RB 0) z * G (nx_0 (mr_0 l) j u) (RB 0) z)))) -/ ring
    --> ⊢ … * ang (mp_0 k) (mp_0 l) 0 0 = ang (mp_0 k) (mp_0 l) 0 0 * mom (cb_0 j * ↑(p + 5) + nx_0 (mr_0 k) j t + nx_0 (mr_0 l) j u) (yd (mp_0 k) + yd (mp_0 l) + yd 0 + yd 0)
    · rw [H.hy0.2.2.1, c, c']; /-> ⊢ mom … (yd (mp_0 k) + yd (mp_0 l)) * ang (mp_0 k) (mp_0 l) 0 0 = ang (mp_0 k) (mp_0 l) 0 0 * mom … (yd (mp_0 k) + yd (mp_0 l) + 0 + 0) -/ exact mul_comm ..
lemma Ub_n_0 (k i) : Nice (Ub_0 k i) := .sum fun _ _ => (Nice.lc fun e h => G_nice (H.hbe_0 e h) _).py _ _
lemma ea_nn_0 {e} (h : e < ne+1) : 0 ≤ ea e := by
  rcases Nat.lt_succ_iff_lt_or_eq.1 h with h|h; exact (H.hea.1 e h).le; /-> h : e = ne -/ rw [h, H.hea.2]
lemma Ta_n_0 (r p k i) : Nice (Ta_0 r p k i) := by
  unfold Ta_0; simp only [Ra_0, LC, sum_mul, mul_assoc]
  --> ⊢ Nice fun x => ∑ x_1 ∈ range (ne + 1), rc_0 r x_1 * (G (ea x_1) (RB 0) x * (PY (RB 0) p x * Ub_0 k i x))
  exact .sum fun e h => ((G_bd (ea_nn_0 H (mem_range.1 h)) _).mul ((Ub_n_0 H k i).py _ _)).cmul _
lemma Ra1_0 (x) : Ra_0 0 ni_0 x = 1 := by
  rw [Ra_0, LC, sum_range_succ, sum_eq_zero fun e h => by simp [H.hun_0.2.2.2.2 e (mem_range.1 h)]]
  --> ⊢ 0 + rc_0 ni_0 ne * G (ea ne) (RB 0) x = 1
  simp [H.hun_0.2.2.2.1, H.hea.2, G]
lemma TT_eq_0 (r s) {p k i q l j} (hp : p < npol) (hq : q < npol) (hk : k < nk_0+1) (hl : l < nk_0+1) (hi : i < nO_0) (hj : j < nO_0) :
    ip (Ta_0 r p k i) (Ta_0 s q l j) = TT_0 r p k i s q l j := by
  refine (HI.cg (HI.sum (range 2) fun t ht => HI.sum (range 2) (f := fun u x => LC nb_0 (bc_0 (ur_0 k i t)) (fun e => G (be_0 e) (RB 0)) x * (LC nb_0 (bc_0 (ur_0 l j u)) (fun e => G (be_0 e) (RB 0)) x * (Ra_0 0 r x * (Ra_0 0 s x *
    (PY (RB 0) p x * (PY (RB 0) (up_0 k i t) x * (PY (RB 0) q x * PY (RB 0) (up_0 l j u) x))))))) fun u hu => ?_) (fun x => ?_) rfl).2
  --> t : ℕ;  ht : t ∈ range 2;  u : ℕ;  hu : u ∈ range 2  ⊢ (long)
  · simp only [X2_0, X1_0, zsk, sum_mul, mul_assoc, Ra_0]
    xp a ha; xp b hb; xp e he; xp f hf
    --> a : ℕ;  ha : a < nb_0;  b : ℕ;  hb : b < nb_0;  e : ℕ;  he : e < ne + 1;  f : ℕ;  hf : f < ne + 1
    --> ⊢ HI (fun x => PY (RB 0) p x * (PY (RB 0) (up_0 k i t) x * (PY (RB 0) q x * (PY (RB 0) (up_0 l j u) x * (G (be_0 a) (RB 0) x * (G (be_0 b) (RB 0) x * (G (ea e) (RB 0) x * G (ea f) (RB 0) x))))))) (X0_0 a b (yd p + yd (up_0 k i t) + yd q + yd (up_0 l j u)) e f * ang p (up_0 k i t) q (up_0 l j u))
    refine (ang_hi H (RB 0) (a := ea e + be_0 a + (ea f + be_0 b)) (by linarith [ea_nn_0 H he, ea_nn_0 H hf, H.hbe_0 a ha, H.hbe_0 b hb]) hp (H.hup_0 k hk i hi t (mem_range.1 ht)) hq (H.hup_0 l hl j hj u (mem_range.1 hu))).cg (fun x => ?_) (mul_comm ..)
    --> x : Space
    --> ⊢ … = PY (RB 0) p x * (PY (RB 0) (up_0 k i t) x * (PY (RB 0) q x * (PY (RB 0) (up_0 l j u) x * G (ea e + be_0 a + (ea f + be_0 b)) (RB 0) x)))
    simp only [G_add]; /-> ⊢ … = PY (RB 0) p x * (PY (RB 0) (up_0 k i t) x * (PY (RB 0) q x * (PY (RB 0) (up_0 l j u) x * (G (ea e) (RB 0) x * G (be_0 a) (RB 0) x * (G (ea f) (RB 0) x * G (be_0 b) (RB 0) x))))) -/ ring
  --> x : Space
  --> ⊢ Ta_0 r p k i x * Ta_0 s q l j x = ∑ i_1 ∈ range 2, ∑ i_2 ∈ range 2, LC nb_0 (bc_0 (ur_0 k i i_1)) (fun e => G (be_0 e) (RB 0)) x * (LC nb_0 (bc_0 (ur_0 l j i_2)) (fun e => G (be_0 e) (RB 0)) x * (Ra_0 0 r x * (Ra_0 0 s x * (PY (RB 0) p x * (PY (RB 0) (up_0 k i i_1) x * (PY (RB 0) q x * PY (RB 0) (up_0 l j i_2) x))))))
  · simp only [Ta_0, Ub_0, sum_range_succ, sum_range_zero]; ring
lemma TL_eq_0 (r q k i) {p} (hp : p + of_0 < np) : ip (Ta_0 r q k i) (PP (p+of_0)) = TL_0 r q k i p := by
  refine (HI.cg (HI.sum (range 2) (f := fun t x => PY (RB 0) q x * (PY (RB 0) (up_0 k i t) x * (Ra_0 0 r x * (LC nb_0 (bc_0 (ur_0 k i t)) (fun e => G (be_0 e) (RB 0)) x * PP (p+of_0) x)))) fun t ht => ?_) (fun x => ?_) rfl).2
  --> t : ℕ;  ht : t ∈ range 2  ⊢ (long)
  · simp only [zsk, Ra_0, PY]
    xp u hu; xp v hv; xp e he; xp a ha
    --> u : ℕ;  hu : u < yn q;  v : ℕ;  hv : v < yn (up_0 k i t);  e : ℕ;  he : e < ne + 1;  a : ℕ
    --> ha : a < nb_0
    --> ⊢ HI (fun x => PP (p + of_0) x * (mon (RB 0) (ye q u 0) (ye q u 1) (ye q u 2) x * (mon (RB 0) (ye (up_0 k i t) v 0) (ye (up_0 k i t) v 1) (ye (up_0 k i t) v 2) x * (G (ea e) (RB 0) x * G (be_0 a) (RB 0) x)))) (LO_0 p a e * (LV_0 p 0 (ye q u 0 + ye (up_0 k i t) v 0) a e * LV_0 p 1 (ye q u 1 + ye (up_0 k i t) v 1) a e * LV_0 p 2 (ye q u 2 + ye (up_0 k i t) v 2) a e))
    have z : 0 < ea e + be_0 a + pa (p+of_0) := by linarith [ea_nn_0 H he, H.hbe_0 a ha, H.hpa _ hp]
    let n (c) := ye q u c + ye (up_0 k i t) v c
    refine ((mon_hi z (RB 0) (mid (ea e + be_0 a) (pa (p+of_0)) (RB 0) (pt (pc (p+of_0)))) (n 0) (n 1) (n 2)).cmul (exp (-((ea e + be_0 a)*pa (p+of_0)/(ea e + be_0 a + pa (p+of_0))) * d2 (RB 0) (pt (pc (p+of_0)))))).cg (fun x => ?_) ?_
    --> x : Space
    --> ⊢ … = rexp (-((ea e + be_0 a) * pa (p + of_0) / (ea e + be_0 a + pa (p + of_0))) * d2 (RB 0) (pt (pc (p + of_0)))) * (mon (RB 0) (n 0) (n 1) (n 2) x * G (ea e + be_0 a + pa (p + of_0)) (mid (ea e + be_0 a) (pa (p + of_0)) (RB 0) (pt (pc (p + of_0)))) x)
    · rw [mul_left_comm (exp _), ← G_mul z]; simp only [G_add, PP, mon, n, pow_add]; ring
    · simp only [LV_0, mm_eq]; exact mul_assoc (exp _) _ _
  --> x : Space
  --> ⊢ Ta_0 r q k i x * PP (p + of_0) x = ∑ i_1 ∈ range 2, PY (RB 0) q x * (PY (RB 0) (up_0 k i i_1) x * (Ra_0 0 r x * (LC nb_0 (bc_0 (ur_0 k i i_1)) (fun e => G (be_0 e) (RB 0)) x * PP (p + of_0) x)))
  · simp only [Ta_0, Ub_0, sum_range_succ, sum_range_zero]; ring
lemma UU_eq_0 {k i j} (hk : k < nk_0+1) (hi : i < nO_0) (hj : j < nO_0) : ip (Ub_0 k i) (Ub_0 k j) = UU_0 k i j := by
  rw [UU_0, ← TT_eq_0 H _ _ H.hy0.1 H.hy0.1 hk hk hi hj]; /-> ⊢ ip (Ub_0 k i) (Ub_0 k j) = ip (Ta_0 ni_0 0 k i) (Ta_0 ni_0 0 k j) -/ simp only [ip, Ta_0, Ra1_0 H, PY0 H, one_mul]
lemma FU_n_0 (m k i) : Nice fun x => Ft_0 m x * Ub_0 k i x := by
  by_cases h : m < nk_0
  --> h : m < nk_0
  · exact (Ft_n_0 H h).mul (Ub_n_0 H ..)
  --> h : ¬m < nk_0
  · simp only [Ft_0, if_neg h]; /-> ⊢ Nice fun x => 1 * Ub_0 k i x -/ exact (Ub_n_0 H ..).cmul _
lemma mp_lt_0 {m} (h : m < nk_0+1) : mp_0 m < npol := by
  rcases Nat.lt_succ_iff_lt_or_eq.1 h with h|h; exact (H.hmd_0 m h).2.2.1; rw [h, H.hun_0.2.1]; /-> h : m = nk_0  ⊢ 0 < npol -/ exact H.hy0.1
lemma T_ap_0 {m k i χ} (hm : m < nk_0+1) (hk : k < nk_0+1) (hi : i < nO_0) (c : Nice χ) :
    |ip (fun x => Ft_0 m x * Ub_0 k i x) χ - ip (Ta_0 (mr_0 m) (mp_0 m) k i) χ| ≤ dl_0 (mr_0 m) * √(TT_0 ni_0 (mp_0 m) k i ni_0 (mp_0 m) k i) * √(ip χ χ) := by
  rcases Nat.lt_succ_iff_lt_or_eq.1 hm with h|h
  --> h : m < nk_0
  · have r := (H.hmd_0 m h).2.1
    --> r : mr_0 m < ni_0
    have N := (FU_n_0 H m k i).add ((Ta_n_0 H (mr_0 m) (mp_0 m) k i).cmul (-1))
    --> N : Nice fun x => Ft_0 m x * Ub_0 k i x + -1 * Ta_0 (mr_0 m) (mp_0 m) k i x
    have := ip_cs N c
    --> this : |ip (fun x => Ft_0 m x * Ub_0 k i x + -1 * Ta_0 (mr_0 m) (mp_0 m) k i x) χ| ≤ √(ip (fun x => Ft_0 m x * Ub_0 k i x + -1 * Ta_0 (mr_0 m) (mp_0 m) k i x) fun x => Ft_0 m x * Ub_0 k i x + -1 * Ta_0 (mr_0 m) (mp_0 m) k i x) * √(ip χ χ)
    rw [ip_add (FU_n_0 H ..) ((Ta_n_0 H ..).cmul _) c, ip_cmul, neg_one_mul, ← sub_eq_add_neg] at this
    --> this : |ip (fun x => Ft_0 m x * Ub_0 k i x) χ - ip (Ta_0 (mr_0 m) (mp_0 m) k i) χ| ≤ …
    refine this.trans (mul_le_mul_of_nonneg_right ?_ (sqrt_nonneg _))
    --> ⊢ √(ip (fun x => Ft_0 m x * Ub_0 k i x + -1 * Ta_0 (mr_0 m) (mp_0 m) k i x) fun x => Ft_0 m x * Ub_0 k i x + -1 * Ta_0 (mr_0 m) (mp_0 m) k i x) ≤ …
    rw [← TT_eq_0 H _ _ (mp_lt_0 H hm) (mp_lt_0 H hm) hk hk hi hi, ← sqrt_sq (H.hsup_0 _ r).2.1, ← sqrt_mul (sq_nonneg _)]
    --> ⊢ … ≤ √(dl_0 (mr_0 m) ^ 2 * ip (Ta_0 ni_0 (mp_0 m) k i) (Ta_0 ni_0 (mp_0 m) k i))
    refine sqrt_le_sqrt ((N.hi N).le (((Ta_n_0 H ..).hi (Ta_n_0 H ..)).cmul _) (.of_forall fun x => ?_))
    --> x : Space
    --> ⊢ (Ft_0 m x * Ub_0 k i x + -1 * Ta_0 (mr_0 m) (mp_0 m) k i x) * (Ft_0 m x * Ub_0 k i x + -1 * Ta_0 (mr_0 m) (mp_0 m) k i x) ≤ dl_0 (mr_0 m) ^ 2 * (Ta_0 ni_0 (mp_0 m) k i x * Ta_0 ni_0 (mp_0 m) k i x)
    have a := abs_le.1 (Rt_ap_0 H r 0 x)
    --> a : -dl_0 (mr_0 m) ≤ Rt_0 (mr_0 m) (d2 x (RB 0)) - Ra_0 0 (mr_0 m) x ∧ Rt_0 (mr_0 m) (d2 x (RB 0)) - Ra_0 0 (mr_0 m) x ≤ dl_0 (mr_0 m)
    simp only [Ta_0, Ra1_0 H, Ft_eq_0 H h]
    --> ⊢ (PY (RB 0) (mp_0 m) x * Rt_0 (mr_0 m) (d2 x (RB 0)) * Ub_0 k i x + -1 * (Ra_0 0 (mr_0 m) x * (PY (RB 0) (mp_0 m) x * Ub_0 k i x))) * (PY (RB 0) (mp_0 m) x * Rt_0 (mr_0 m) (d2 x (RB 0)) * Ub_0 k i x + -1 * (Ra_0 0 (mr_0 m) x * (PY (RB 0) (mp_0 m) x * Ub_0 k i x))) ≤ dl_0 (mr_0 m) ^ 2 * (1 * (PY (RB 0) (mp_0 m) x * Ub_0 k i x) * (1 * (PY (RB 0) (mp_0 m) x * Ub_0 k i x)))
    linarith [mul_le_mul_of_nonneg_right (sq_le_sq' a.1 a.2) (sq_nonneg (PY (RB 0) (mp_0 m) x * Ub_0 k i x))]
  --> h : m = nk_0
  · simp [h, H.hun_0.1, H.hun_0.2.1, H.hun_0.2.2.1, ip, Ta_0, Ra1_0 H, PY0 H, Ft_0]
lemma E_ap_0 {y k i χ} (hy : y < 2) (hk : k < nk_0+1) (hi : i < nO_0) (c : Nice χ) (s : ℕ → ℝ) (hs : ∀ b < ns, n0 ≤ b → s b = ip (FD b) χ) :
    |ip (Et_0 y k i) χ - ∑ b ∈ range ns, AA_0 y k i b * s b| ≤ er_0 y k i * √(ip χ χ) := by
  have i1 (s) : ef_0 y k s < nk_0+1 := by unfold ef_0; /-> ⊢ (if y = 0 then nk_0 else if k < nk_0 then if s = 0 then k else nk_0 else if s < nk_0 then s else nk_0) < nk_0 + 1 -/ split_ifs <;> omega
  have i2 (s) : ek_0 y k s < nk_0+1 := by unfold ek_0; /-> ⊢ (if y = 0 then k else if k < nk_0 then if s = 0 then nk_0 else k else if s < nk_0 then s else nk_0) < nk_0 + 1 -/ split_ifs <;> omega
  have i3 {s} : s < el_0 y k → ei_0 y k i s < nO_0 := by unfold ei_0 el_0; /-> ⊢ (s < if y = 0 then 1 else if k < nk_0 then 2 else nk_0 + nO_0) → (if y = 0 then i else if k < nk_0 then i else if s < nk_0 then i else s - nk_0) < nO_0 -/ split_ifs <;> omega
  obtain ⟨w1,w2,w3⟩ := H.hwin_0
  --> w1 : n0 ≤ b0_0;  w2 : of_0 + nl_0 ≤ np
  --> w3 : ∀ b < ns, ∀ p < np, b < b0_0 ∨ b1_0 ≤ b ∨ of_0 ≤ p ∧ p < of_0 + nl_0 ∨ fd b p = 0
  have P (p) (h : p < nl_0) : Nice (PP (p+of_0)) := (PP_gs H (by omega)).n
  let F := LC nl_0 (cf_0 y k i) fun p => PP (p+of_0)
  have Fn : Nice F := .lc P
  have En : Nice (Ea_0 y k i) := .lc fun _ _ => Ta_n_0 H ..
  have a : ∑ b ∈ range ns, AA_0 y k i b * s b = ip F χ := by
    rw [ip_lc P c]; simp only [cf_0, zsk, sum_mul]; rw [sum_comm]; refine sumc fun b hb => ?_
    --> b : ℕ;  hb : b < ns
    --> ⊢ AA_0 y k i b * s b = ∑ x ∈ range nl_0, AA_0 y k i b * fd b (x + of_0) * ip (PP (x + of_0)) χ
    rcases H.haa_0 y hy k hk i hi b hb with h|h
    --> h : b0_0 ≤ b ∧ b < b1_0
    · rw [hs b hb (by omega), FD, ip_lc (fun p h => (PP_gs H h).n) c, sum_win w2, mul_sum]
      --> ⊢ ∑ i_1 ∈ range nl_0, AA_0 y k i b * (fd b (i_1 + of_0) * ip (PP (i_1 + of_0)) χ) = …
      · simp only [mul_assoc]
      --> ⊢ ∀ p < np, of_0 ≤ p ∧ p < of_0 + nl_0 ∨ fd b p * ip (PP p) χ = 0
      · exact fun p hp => (((w3 b hb p hp).resolve_left (by omega)).resolve_left (by omega)).imp id fun h => by simp [h]
    --> h : AA_0 y k i b = 0
    · simp [h]
  have b : |ip (Et_0 y k i) χ - ip (Ea_0 y k i) χ| ≤ e2_0 y k i * √(ip χ χ) := by
    rw [Et_0, Ea_0, ip_lc (fun _ _ => FU_n_0 H ..) c, ip_lc (fun _ _ => Ta_n_0 H ..) c, ← sum_sub_distrib, e2_0, sum_mul]
    refine (abs_sum_le_sum_abs ..).trans (suml fun s h => ?_)
    --> hs : ∀ b < ns, n0 ≤ b → s✝ b = ip (FD b) χ;  a : ∑ b ∈ range ns, AA_0 y k i b * s✝ b = ip F χ;  s : ℕ
    --> h : s < el_0 y k
    --> ⊢ |ec_0 y k i s * ip (fun x => Ft_0 (ef_0 y k s) x * Ub_0 (ek_0 y k s) (ei_0 y k i s) x) χ - ec_0 y k i s * ip (Ta_0 (mr_0 (ef_0 y k s)) (mp_0 (ef_0 y k s)) (ek_0 y k s) (ei_0 y k i s)) χ| ≤ |ec_0 y k i s| * (dl_0 (mr_0 (ef_0 y k s)) * √(TT_0 ni_0 (mp_0 (ef_0 y k s)) (ek_0 y k s) (ei_0 y k i s) ni_0 (mp_0 (ef_0 y k s)) (ek_0 y k s) (ei_0 y k i s))) * √(ip χ χ)
    rw [← mul_sub, abs_mul, mul_assoc]; /-> ⊢ |ec_0 y k i s| * |… - …| ≤ |ec_0 y k i s| * (dl_0 (mr_0 (ef_0 y k s)) * … * √(ip χ χ)) -/ exact mul_le_mul_of_nonneg_left (T_ap_0 H (i1 s) (i2 s) (i3 h) c) (abs_nonneg _)
  have d : |ip (Ea_0 y k i) χ - ip F χ| ≤ e1_0 y k i * √(ip χ χ) := by
    have := ip_cs (En.add (Fn.cmul (-1))) c
    --> this : |ip (fun x => Ea_0 y k i x + -1 * F x) χ| ≤ √(ip (fun x => Ea_0 y k i x + -1 * F x) fun x => Ea_0 y k i x + -1 * F x) * √(ip χ χ)
    have x1 : ip (Ea_0 y k i) (Ea_0 y k i) = EE_0 y k i := ip_ll (fun _ _ => Ta_n_0 H ..) (fun _ _ => Ta_n_0 H ..) fun s a t b =>
      TT_eq_0 H _ _ (mp_lt_0 H (i1 s)) (mp_lt_0 H (i1 t)) (i2 s) (i2 t) (i3 a) (i3 b)
    have x2 : ip F (Ea_0 y k i) = _ := ip_ll P (fun _ _ => Ta_n_0 H ..) fun p a t b => (ip_comm ..).trans (TL_eq_0 H _ _ _ _ (by omega))
    --> x2 : ip F (Ea_0 y k i) = ∑ i_1 ∈ range nl_0, cf_0 y k i i_1 * ∑ j ∈ range (el_0 y k), ec_0 y k i j * TL_0 (mr_0 (ef_0 y k j)) (mp_0 (ef_0 y k j)) (ek_0 y k j) (ei_0 y k i j) i_1
    have x3 : ip F F = _ := ip_ll P P fun p a q b => PS_eq H (by omega) (by omega)
    --> x3 : ip F F = ∑ i_1 ∈ range nl_0, cf_0 y k i i_1 * ∑ j ∈ range nl_0, cf_0 y k i j * PS (i_1 + of_0) (j + of_0)
    rw [ip_sq En Fn, ip_add En (Fn.cmul _) c, ip_cmul, neg_one_mul, ← sub_eq_add_neg, x1, x3, ip_comm _ F, x2] at this
    --> this : |ip (Ea_0 y k i) χ - ip F χ| ≤ √(EE_0 y k i + 2 * -1 * ∑ i_1 ∈ range nl_0, cf_0 y k i i_1 * ∑ j ∈ range (el_0 y k), ec_0 y k i j * TL_0 (mr_0 (ef_0 y k j)) (mp_0 (ef_0 y k j)) (ek_0 y k j) (ei_0 y k i j) i_1 + (-1) ^ 2 * ∑ i_1 ∈ range nl_0, cf_0 y k i i_1 * ∑ j ∈ range nl_0, cf_0 y k i j * PS (i_1 + of_0) (j + of_0)) * √(ip χ χ)
    refine this.trans (le_of_eq ?_); simp only [e1_0, EL_0, zsk, LS_0]; congr 2; ring
  rw [a]; /-> ⊢ |ip (Et_0 y k i) χ - ip F χ| ≤ er_0 y k i * √(ip χ χ) -/ linarith [abs_sub_le (ip (Et_0 y k i) χ) (ip (Ea_0 y k i) χ) (ip F χ), mul_le_mul_of_nonneg_right (H.her_0 k hk i hi y hy) (sqrt_nonneg (ip χ χ))]
def KF_0 (χ : Space → ℝ) := ∑ k ∈ range nk_0, Kform nO_0 (Ft_0 k) (Ub_0 nk_0) (Ub_0 k) (eta_0 k) (pw_0 k) χ
lemma dom_0 : Dom (fun x => ∑ k ∈ range nk_0, (∑ i, Ft_0 k (x i) - WI Th_0 (Nf_0 k) Nm_0)^2/2) KF_0 := .sum _ fun k h =>
  .K _ (Ft_n_0 H h) (Ub_n_0 H _) (Ub_n_0 H _) (H.heta_0 k h).1 _ (fun i hi => ⟨(H.heta_0 k h).2.1 i hi, (UU_eq_0 H (by omega) hi hi).trans_le (H.hph_0.1 i hi)⟩) (H.heta_0 k h).2.2 _
lemma KF_ge_0 {χ} (c : Nice χ) : ∑ k ∈ range (nk_0+1), ∑ i ∈ range nO_0, ip (Et_0 0 k i) χ * ip (Et_0 1 k i) χ ≤ KF_0 χ := by
  have u (x) : Ft_0 nk_0 x = 1 := if_neg (lt_irrefl _)
  have e (y k i) : ip (Et_0 y k i) χ = _ := ip_lc (fun _ _ => FU_n_0 H ..) c
  --> e : ∀ (y k i : ℕ), ip (Et_0 y k i) χ = ∑ i_1 ∈ range (el_0 y k), ec_0 y k i i_1 * ip (fun x => Ft_0 (ef_0 y k i_1) x * Ub_0 (ek_0 y k i_1) (ei_0 y k i i_1) x) χ
  have a (k i) : ip (Et_0 0 k i) χ = ip (Ub_0 k i) χ := by simp [e, el_0, ec_0, ef_0, ek_0, ei_0, u]
  have b {k} (h : k < nk_0) (i) : ip (Et_0 1 k i) χ = -ip (fun x => Ft_0 k x * Ub_0 nk_0 i x) χ + cc_0 k i * ip (Ub_0 k i) χ := by
    simp [e, el_0, ec_0, ef_0, ek_0, ei_0, u, h, sum_range_succ]
  have d (i) : ip (Et_0 1 nk_0 i) χ = ∑ k ∈ range nk_0, (ip (fun x => Ft_0 k x * Ub_0 k i x) χ + ∑ j ∈ range nO_0, -(1+eta_0 k)/2 * UU_0 k i j * ip (Ub_0 nk_0 j) χ) := by
    rw [e, sum_add_distrib, sum_comm, show el_0 1 nk_0 = nk_0+nO_0 by simp [el_0]]
    --> ⊢ ∑ i_1 ∈ range (nk_0 + nO_0), ec_0 1 nk_0 i i_1 * ip (fun x => Ft_0 (ef_0 1 nk_0 i_1) x * Ub_0 (ek_0 1 nk_0 i_1) (ei_0 1 nk_0 i i_1) x) χ = ∑ x ∈ range nk_0, ip (fun x_1 => Ft_0 x x_1 * Ub_0 x i x_1) χ + ∑ y ∈ range nO_0, ∑ x ∈ range nk_0, -(1 + eta_0 x) / 2 * UU_0 x i y * ip (Ub_0 nk_0 y) χ
    refine sum_sp _ _ _ _ (fun s h => by simp [ec_0, ef_0, ek_0, ei_0, h]) fun s h => by simp [ec_0, ef_0, ek_0, ei_0, u, GG_0, sum_mul]
  rw [sum_range_succ]; simp only [a, d, mul_sum]; rw [sum_comm (s := range nO_0), ← sum_add_distrib]
  --> ⊢ ∑ x ∈ range nk_0, (∑ x_1 ∈ range nO_0, ip (Ub_0 x x_1) χ * ip (Et_0 1 x x_1) χ + ∑ x_1 ∈ range nO_0, ip (Ub_0 nk_0 x_1) χ * (ip (fun x_2 => Ft_0 x x_2 * Ub_0 x x_1 x_2) χ + ∑ j ∈ range nO_0, -(1 + eta_0 x) / 2 * UU_0 x x_1 j * ip (Ub_0 nk_0 j) χ)) ≤ KF_0 χ
  refine suml fun k h => ?_
  --> k : ℕ;  h : k < nk_0
  --> ⊢ ∑ x ∈ range nO_0, ip (Ub_0 k x) χ * ip (Et_0 1 k x) χ + ∑ x ∈ range nO_0, ip (Ub_0 nk_0 x) χ * (ip (fun x_1 => Ft_0 k x_1 * Ub_0 k x x_1) χ + ∑ j ∈ range nO_0, -(1 + eta_0 k) / 2 * UU_0 k x j * ip (Ub_0 nk_0 j) χ) ≤ Kform nO_0 (Ft_0 k) (Ub_0 nk_0) (Ub_0 k) (eta_0 k) (pw_0 k) χ
  have p := mul_nonneg (show 0 ≤ (1+eta_0 k)/2 by linarith [(H.heta_0 k h).1]) (H.hph_0.2 fun i => ip (Ub_0 k i) χ)
  --> p : 0 ≤ (1 + eta_0 k) / 2 * ∑ i ∈ range nO_0, ∑ j ∈ range nO_0, ip (Ub_0 k i) χ * (fun i j => UU_0 nk_0 i j - if i = j then 0.99999 else 0) i j * ip (Ub_0 k j) χ
  refine (le_add_of_nonneg_right p).trans (le_of_eq ?_)
  --> ⊢ … + (1 + eta_0 k) / 2 * ∑ i ∈ range nO_0, ∑ j ∈ range nO_0, ip (Ub_0 k i) χ * (fun i j => UU_0 nk_0 i j - if i = j then 0.99999 else 0) i j * ip (Ub_0 k j) χ = …
  rw [mul_sum, ← sum_add_distrib, ← sum_add_distrib]; refine sumc fun i hi => ?_
  --> i : ℕ;  hi : i < nO_0  ⊢ (long)
  rw [sumc (f := fun j => _ + _) (g := fun j => ip (Ub_0 nk_0 i) χ * (-(1+eta_0 k)/2 * UU_0 k i j * ip (Ub_0 nk_0 j) χ) + (1+eta_0 k)/2 * (ip (Ub_0 k i) χ * UU_0 nk_0 i j * ip (Ub_0 k j) χ))]
  · simp only [b h, cc_0, sum_add_distrib, ← mul_sum, mul_sub, sub_mul, sum_sub_distrib, mul_ite, ite_mul, mul_zero, zero_mul, sum_ite_eq, mem_range, if_pos hi]; ring
  --> ⊢ ∀ i_1 < nO_0, -(1 + eta_0 k) / 2 * ip (Ub_0 k i) (Ub_0 k i_1) * (ip (Ub_0 nk_0 i) χ * ip (Ub_0 nk_0 i_1) χ) + (1 + eta_0 k) / 2 * ip (Ub_0 nk_0 i) (Ub_0 nk_0 i_1) * (ip (Ub_0 k i_1) χ * ip (Ub_0 k i) χ) = ip (Ub_0 nk_0 i) χ * (-(1 + eta_0 k) / 2 * UU_0 k i i_1 * ip (Ub_0 nk_0 i_1) χ) + (1 + eta_0 k) / 2 * (ip (Ub_0 k i) χ * UU_0 nk_0 i i_1 * ip (Ub_0 k i_1) χ)
  · intro j hj; rw [UU_eq_0 H (by omega) hi hj, UU_eq_0 H (by omega) hi hj]; /-> j : ℕ;  hj : j < nO_0  ⊢ -(1 + eta_0 k) / 2 * UU_0 k i j * (ip (Ub_0 nk_0 i) χ * ip (Ub_0 nk_0 j) χ) + (1 + eta_0 k) / 2 * UU_0 nk_0 i j * (ip (Ub_0 k j) χ * ip (Ub_0 k i) χ) = ip (Ub_0 nk_0 i) χ * (-(1 + eta_0 k) / 2 * UU_0 k i j * ip (Ub_0 nk_0 j) χ) + (1 + eta_0 k) / 2 * (ip (Ub_0 k i) χ * UU_0 nk_0 i j * ip (Ub_0 k j) χ) -/ ring
lemma form_0 {χ} (c : Nice χ) (s : ℕ → ℝ) (hs : ∀ b < ns, n0 ≤ b → s b = ip (FD b) χ) : QF ns MK_0 s - kap_0 * ip χ χ ≤ KF_0 χ := by
  refine le_trans (le_of_eq ?_) ((suml fun k hk => suml fun i hi => prod_err (E_ap_0 H (y := 0) (by omega) hk hi c s hs) (E_ap_0 H (y := 1) (by omega) hk hi c s hs) (H.hkk_0 k hk i hi)).trans (KF_ge_0 H c))
  --> ⊢ QF ns MK_0 s - kap_0 * ip χ χ = ∑ i ∈ range (nk_0 + 1), ∑ i_1 ∈ range nO_0, ((∑ b ∈ range ns, AA_0 0 i i_1 b * s b) * (∑ b ∈ range ns, AA_0 1 i i_1 b * s b - er_0 1 i i_1 ^ 2 / kk_0 i i_1 * ∑ b ∈ range ns, AA_0 0 i i_1 b * s b) + (∑ b ∈ range ns, AA_0 1 i i_1 b * s b) * (-(er_0 0 i i_1 ^ 2 / kk_0 i i_1) * ∑ b ∈ range ns, AA_0 1 i i_1 b * s b) - (kk_0 i i_1 / 2 + er_0 0 i i_1 * er_0 1 i i_1) * √(ip χ χ) ^ 2)
  simp only [sq_sqrt (ip_nn χ), sum_sub_distrib]
  refine congrArg₂ _ ?_ (by simp only [kap_0, sum_mul])
  --> ⊢ QF ns MK_0 s = ∑ x ∈ range (nk_0 + 1), ∑ x_1 ∈ range nO_0, ((∑ b ∈ range ns, AA_0 0 x x_1 b * s b) * (∑ b ∈ range ns, AA_0 1 x x_1 b * s b - er_0 1 x x_1 ^ 2 / kk_0 x x_1 * ∑ b ∈ range ns, AA_0 0 x x_1 b * s b) + (∑ b ∈ range ns, AA_0 1 x x_1 b * s b) * (-(er_0 0 x x_1 ^ 2 / kk_0 x x_1) * ∑ b ∈ range ns, AA_0 1 x x_1 b * s b))
  simp only [QF, MK_0, zsk]
  --> ⊢ ∑ x ∈ range ns, ∑ x_1 ∈ range ns, (s x * ∑ x_2 ∈ range (nk_0 + 1), ∑ x_3 ∈ range nO_0, (AA_0 0 x_2 x_3 x * M0_0 x_1 x_2 x_3 + AA_0 1 x_2 x_3 x * M1_0 x_1 x_2 x_3)) * s x_1 = …
  conv_lhs => simp only [mul_sum, sum_mul]; simp only [sum_comm (s := range ns) (t := range (nk_0+1)), sum_comm (s := range ns) (t := range nO_0)]
  --> ⊢ ∑ x ∈ range (nk_0 + 1), ∑ y ∈ range nO_0, ∑ x_1 ∈ range ns, ∑ x_2 ∈ range ns, s x_1 * (AA_0 0 x y x_1 * M0_0 x_2 x y + AA_0 1 x y x_1 * M1_0 x_2 x y) * s x_2 = …
  refine sumc fun k _ => sumc fun i _ => ?_
  --> k : ℕ;  x✝¹ : k < nk_0 + 1;  i : ℕ;  x✝ : i < nO_0
  --> ⊢ ∑ x ∈ range ns, ∑ x_1 ∈ range ns, s x * (AA_0 0 k i x * M0_0 x_1 k i + AA_0 1 k i x * M1_0 x_1 k i) * s x_1 = (∑ b ∈ range ns, AA_0 0 k i b * s b) * (∑ b ∈ range ns, AA_0 1 k i b * s b - er_0 1 k i ^ 2 / kk_0 k i * ∑ b ∈ range ns, AA_0 0 k i b * s b) + (∑ b ∈ range ns, AA_0 1 k i b * s b) * (-(er_0 0 k i ^ 2 / kk_0 k i) * ∑ b ∈ range ns, AA_0 1 k i b * s b)
  rw [sum_mul, sum_mul]; simp only [mul_sum, ← sum_sub_distrib, ← sum_add_distrib, M0_0, M1_0]
  --> ⊢ ∑ x ∈ range ns, ∑ x_1 ∈ range ns, s x * (AA_0 0 k i x * (AA_0 1 k i x_1 - er_0 1 k i ^ 2 / kk_0 k i * AA_0 0 k i x_1) + AA_0 1 k i x * (-(er_0 0 k i ^ 2 / kk_0 k i) * AA_0 1 k i x_1)) * s x_1 = ∑ x ∈ range ns, ∑ x_1 ∈ range ns, (AA_0 0 k i x * s x * (AA_0 1 k i x_1 * s x_1 - er_0 1 k i ^ 2 / kk_0 k i * (AA_0 0 k i x_1 * s x_1)) + AA_0 1 k i x * s x * (-(er_0 0 k i ^ 2 / kk_0 k i) * (AA_0 1 k i x_1 * s x_1)))
  exact sumc fun _ _ => sumc fun _ _ => by ring

-- Left out here: 64 repetitive declarations (Th_1, Nr_1, Nm_1, …, form_2).
end
noncomputable section
def Pr (p : ℕ) : Space → ℝ := if p < np then PP p else fun x => V1 x * PP (p-np) x
def FF (b : ℕ) := LC (np+no) (fc b) Pr
lemma big0 {n m} (E : ℕ → Space → ℝ) (g : ∀ i < n, GS (E i)) {τ : ℝ} (t0 : 0 < τ) (Z C : ℕ → ℕ → ℝ) (hC : ∀ i < n, ∀ j < n, C i j + C j i = 2 * Co (E i) (E j))
    (h : psd n fun i j => (if i = j then 1 else 0) - ∑ l ∈ range m, Z i l * Z j l - C i j/(4*π*τ)) {w} (hw : Sm w) (v p : ℕ → ℝ)
    (e : ∀ i < n, ip (E i) w = v i - ∑ l ∈ range m, Z i l * p l) : ∑ i ∈ range n, v i^2 ≤ τ * DD w w + ∑ l ∈ range m, p l^2 := by
  have G : GS (LC n v E) := .lc g
  have a := dual (G.cmul τ⁻¹) hw
  --> a : 2 * ip (fun x => τ⁻¹ * LC n v E x) w ≤ DD w w + (Co (fun x => τ⁻¹ * LC n v E x) fun x => τ⁻¹ * LC n v E x) / (4 * π)
  rw [ip_cmul, Co_cmul, Co_comm, Co_cmul, ip_lc (fun i h => (g i h).n) hw.n, sumcc e] at a
  --> a : 2 * (τ⁻¹ * ∑ i ∈ range n, v i * (v i - ∑ l ∈ range m, Z i l * p l)) ≤ DD w w + τ⁻¹ * (τ⁻¹ * Co (LC n v E) (LC n v E)) / (4 * π)
  have b : ∑ i ∈ range n, ∑ j ∈ range n, v i * C i j * v j + ∑ i ∈ range n, ∑ j ∈ range n, v i * C i j * v j = 2 * Co (LC n v E) (LC n v E) := by
    nth_rw 2 [sum_comm]; rw [Co_lc g G, mul_sum, ← sum_add_distrib]; refine sumc fun i hi => ?_
    --> i : ℕ;  hi : i < n
    --> ⊢ ∑ j ∈ range n, v i * C i j * v j + ∑ x ∈ range n, v x * C x i * v i = 2 * (v i * Co (E i) (LC n v E))
    rw [Co_lc' g (g i hi), mul_sum, mul_sum, ← sum_add_distrib]; /-> ⊢ ∑ x ∈ range n, (v i * C i x * v x + v x * C x i * v i) = ∑ i_1 ∈ range n, 2 * (v i * (v i_1 * Co (E i) (E i_1))) -/ exact sumc fun j hj => by linear_combination v i * v j * hC i hi j hj
  have c : 0 ≤ ∑ i ∈ range n, v i^2 - ∑ l ∈ range m, (∑ i ∈ range n, v i * Z i l)^2 - (∑ i ∈ range n, ∑ j ∈ range n, v i * C i j * v j)/(4*π*τ) := by
    refine (h v).trans (le_of_eq ?_); simp only [mul_sub, sub_mul, sum_sub_distrib]
    --> ⊢ ∑ x ∈ range n, ∑ x_1 ∈ range n, (v x * if x = x_1 then 1 else 0) * v x_1 - ∑ x ∈ range n, ∑ x_1 ∈ range n, (v x * ∑ l ∈ range m, Z x l * Z x_1 l) * v x_1 - ∑ x ∈ range n, ∑ x_1 ∈ range n, v x * (C x x_1 / (4 * π * τ)) * v x_1 = …
    refine congrArg₂ _ (congrArg₂ _ (sumc fun i h => by simp [h,sq]) ?_) ?_
    --> ⊢ ∑ x ∈ range n, ∑ x_1 ∈ range n, (v x * ∑ l ∈ range m, Z x l * Z x_1 l) * v x_1 = ∑ l ∈ range m, (∑ i ∈ range n, v i * Z i l) ^ 2
    · simp only [sq, sum_mul_sum]; rw [sum_comm (s := range m)]; refine sumc fun _ _ => ?_
      --> x✝ : x✝¹ < n
      --> ⊢ ∑ x ∈ range n, (v x✝¹ * ∑ l ∈ range m, Z x✝¹ l * Z x l) * v x = ∑ x ∈ range m, ∑ j ∈ range n, v x✝¹ * Z x✝¹ x * (v j * Z j x)
      rw [sum_comm]; simp only [mul_sum, sum_mul]; /-> ⊢ ∑ x ∈ range n, ∑ i ∈ range m, v x✝¹ * (Z x✝¹ i * Z x i) * v x = ∑ y ∈ range n, ∑ x ∈ range m, v x✝¹ * Z x✝¹ x * (v y * Z y x) -/ exact sumc fun _ _ => sumc fun _ _ => by ring
    --> ⊢ ∑ x ∈ range n, ∑ x_1 ∈ range n, v x * (C x x_1 / (4 * π * τ)) * v x_1 = (∑ i ∈ range n, ∑ j ∈ range n, v i * C i j * v j) / (4 * π * τ)
    · simp only [sum_div]; /-> ⊢ … = ∑ x ∈ range n, ∑ i ∈ range n, v x * C x i * v i / (4 * π * τ) -/ exact sumc fun _ _ => sumc fun _ _ => by ring
  rw [show ∑ i ∈ range n, ∑ j ∈ range n, v i * C i j * v j = Co (LC n v E) (LC n v E) by linarith] at c
  --> c : 0 ≤ … - Co (LC n v E) (LC n v E) / (4 * π * τ)
  have d := suml (n := m) fun l _ => two_mul_le_add_sq (∑ i ∈ range n, v i * Z i l) (p l)
  --> d : ∑ i ∈ range m, (2 * ∑ i_1 ∈ range n, v i_1 * Z i_1 i) * p i ≤ ∑ i ∈ range m, ((∑ i_1 ∈ range n, v i_1 * Z i_1 i) ^ 2 + p i ^ 2)
  simp only [mul_assoc, sum_add_distrib, ← mul_sum, sum_mul] at d; rw [sum_comm] at d
  --> d : 2 * ∑ y ∈ range n, ∑ x ∈ range m, v y * (Z y x * p x) ≤ ∑ x ∈ range m, (∑ i ∈ range n, v i * Z i x) ^ 2 + ∑ x ∈ range m, p x ^ 2
  simp only [mul_sub (v _), sum_sub_distrib, ← sq, ← mul_sum] at a d
  --> a : 2 * (τ⁻¹ * (∑ x ∈ range n, v x ^ 2 - ∑ x ∈ range n, v x * ∑ l ∈ range m, Z x l * p l)) ≤ …
  --> d : 2 * ∑ x ∈ range n, v x * ∑ i ∈ range m, Z x i * p i ≤ …
  generalize Co _ _ = K at a c
  --> K : ℝ;  a : … ≤ DD w w + τ⁻¹ * (τ⁻¹ * K) / (4 * π)
  --> c : 0 ≤ ∑ i ∈ range n, v i ^ 2 - ∑ l ∈ range m, (∑ i ∈ range n, v i * Z i l) ^ 2 - K / (4 * π * τ)
  have f {x : ℝ} (a : 2*(τ⁻¹*x) ≤ DD w w + τ⁻¹*(τ⁻¹*K)/(4*π)) : 2*x ≤ τ*DD w w + K/(4*π*τ) := by
    field_simp at a ⊢; /-> a : 2 * τ * x * 4 * π ≤ τ ^ 2 * DD w w * 4 * π + K  ⊢ 2 * τ * x * 4 * π ≤ τ ^ 2 * DD w w * 4 * π + K -/ linarith
  linarith [f a]
lemma QF_sq (n m) (N : ℕ → ℕ → ℝ) (s : ℕ → ℝ) : ∑ i ∈ range n, ∑ j ∈ range n, s i * (∑ l ∈ range m, N l i * N l j) * s j = ∑ l ∈ range m, (∑ b ∈ range n, N l b * s b)^2 := by
  simp only [sq, sum_mul_sum]; rw [sum_comm (s := range m)]; refine sumc fun _ _ => ?_
  --> x✝ : x✝¹ < n
  --> ⊢ ∑ j ∈ range n, (s x✝¹ * ∑ l ∈ range m, N l x✝¹ * N l j) * s j = ∑ x ∈ range m, ∑ j ∈ range n, N x x✝¹ * s x✝¹ * (N x j * s j)
  rw [sum_comm]; simp only [mul_sum, sum_mul]; /-> ⊢ ∑ x ∈ range n, ∑ i ∈ range m, s x✝¹ * (N i x✝¹ * N i x) * s x = ∑ y ∈ range n, ∑ x ∈ range m, N x x✝¹ * s x✝¹ * (N x y * s y) -/ exact sumc fun _ _ => sumc fun _ _ => by ring
variable (H : Facts)
include H
lemma V1_gs : GS V1 := .lc fun v h => .g (H.hva v h).1 _
lemma Pr_gs (p) (h : p < np+no) : GS (Pr p) := by
  unfold Pr; split_ifs with k; exact PP_gs H k; /-> k : ¬p < np  ⊢ GS fun x => V1 x * PP (p - np) x -/ exact (V1_gs H).mul (PO H _ (by omega))
lemma FF_gs (b) : GS (FF b) := .lc (Pr_gs H)
lemma vpos {p v} (h : p < no) (k : v < nv) : 0 < va v + pa p := add_pos (H.hva v k).1 (H.hpa p (no_lt H h))
lemma VP {p} (h : p < no) : (fun x => V1 x * PP p x) = LC nv (vk p) fun v => G (va v + pa p) (pt (vm p v)) := by
  ext x; rw [V1, LC, sum_mul]; refine sumc fun v hv => ?_
  --> x : Space;  v : ℕ;  hv : v < nv
  --> ⊢ vw v * G (va v) (RB (vB v)) x * PP p x = vk p v * (fun v => G (va v + pa p) (pt (vm p v))) v x
  rw [mul_assoc, PP, G_mul (vpos H h hv), ← mul_assoc]; /-> ⊢ vw v * rexp (-(va v * pa p / (va v + pa p)) * d2 (RB (vB v)) (pt (pc p))) * G (va v + pa p) (mid (va v) (pa p) (RB (vB v)) (pt (pc p))) x = … -/ rfl
lemma CP_eq {p q} (hp : p < np+no) (hq : q < np+no) : Co (Pr p) (Pr q) = CP p q := by
  have g {p} (h : p < no) (v) (k : v < nv) := GS.g (vpos H h k) (pt (vm p v))
  --> g : ∀ {p : ℕ}, p < no → ∀ v < nv, GS (G (va v + pa p) (pt (vm p v)))
  have e {a b} (ha : 0 < a) (hb : 0 < b) (c e) := (Co_G ha hb c e).trans (congrArg _ (ck_eq H (by positivity) _))
  --> e : ∀ {a b : ℝ}, 0 < a → 0 < b → ∀ (c e : Space), Co (G a c) (G b e) = mass a * mass b * ck (1 / a + 1 / b) (d2 c e)
  have c0 {p q} (a : p < np) (b : q ≤ p) : Co (PP p) (PP q) = C0 p q := by rw [C0, if_pos b]; /-> ⊢ Co (PP p) (PP q) = pm p * pm q * ck (pv p + pv q) (pd2 p q) -/ exact e (H.hpa p a) (H.hpa q (by omega)) _ _
  have c1 {p q} (a : p < no) (b : q < np) : Co (fun x => V1 x * PP p x) (PP q) = C1 p q := by
    rw [VP H a, Co_lc (g a) (PP_gs H b), C1, sum_mul]; refine sumc fun v hv => ?_
    --> v : ℕ;  hv : v < nv
    --> ⊢ vk p v * Co (G (va v + pa p) (pt (vm p v))) (PP q) = vq p v * ck (vs p v + pv q) ((vm p v 0 - pc q 0) ^ 2 + (vm p v 1 - pc q 1) ^ 2 + (vm p v 2 - pc q 2) ^ 2) * pm q
    rw [PP, e (vpos H a hv) (H.hpa q b)]; simp only [vq, vs, pv, pm, d2, pt0, pt1, pt2, show ms = mass from rfl]; /-> ⊢ vk p v * (mass (va v + pa p) * mass (pa q) * ck (1 / (va v + pa p) + 1 / pa q) …) = vk p v * mass (va v + pa p) * ck (1 / (va v + pa p) + 1 / pa q) ((vm p v 0 - pc q 0) ^ 2 + (vm p v 1 - pc q 1) ^ 2 + (vm p v 2 - pc q 2) ^ 2) * mass (pa q) -/ ac_rfl
  have c2 {p q} (a : p < no) (b : q ≤ p) : Co (fun x => V1 x * PP p x) (fun x => V1 x * PP q x) = C2 p q := by
    have c := b.trans_lt a
    --> c : q < no
    rw [C2, if_pos b, VP H a, VP H c, Co_lc (g a) (.lc (g c))]; refine sumc fun v hv => ?_
    --> v : ℕ;  hv : v < nv
    --> ⊢ vk p v * Co (G (va v + pa p) (pt (vm p v))) (LC nv (vk q) fun i => G (va i + pa q) (pt (vm q i))) = vq p v * ∑ w ∈ range nv, vq q w * ck (vs p v + vs q w) ((vm p v 0 - vm q w 0) ^ 2 + (vm p v 1 - vm q w 1) ^ 2 + (vm p v 2 - vm q w 2) ^ 2)
    rw [Co_lc' (g c) (g a v hv), mul_sum, mul_sum]; refine sumc fun w hw => ?_
    --> w : ℕ;  hw : w < nv
    --> ⊢ vk p v * (vk q w * Co (G (va v + pa p) (pt (vm p v))) (G (va w + pa q) (pt (vm q w)))) = vq p v * (vq q w * …)
    rw [e (vpos H a hv) (vpos H c hw)]; simp only [vq, vs, d2, pt0, pt1, pt2, show ms = mass from rfl]; /-> ⊢ vk p v * (vk q w * (mass (va v + pa p) * mass (va w + pa q) * ck (1 / (va v + pa p) + 1 / (va w + pa q)) …)) = vk p v * mass (va v + pa p) * (vk q w * mass (va w + pa q) * ck (1 / (va v + pa p) + 1 / (va w + pa q)) ((vm p v 0 - vm q w 0) ^ 2 + (vm p v 1 - vm q w 1) ^ 2 + (vm p v 2 - vm q w 2) ^ 2)) -/ ac_rfl
  unfold Pr CP; split_ifs <;> first | exact c0 (by omega) (by omega) | exact c1 (by omega) (by omega) | exact c2 (by omega) (by omega) | rw [Co_comm]
  --> h✝² : p < np;  h✝¹ : q < np;  h✝ : ¬q ≤ p  ⊢ Co (PP q) (PP p) = C0 q p
  exacts [c0 (by omega) (by omega), c1 (by omega) (by omega), c2 (by omega) (by omega)]
lemma SI_eq {p} (h : p < np+no) (i) : ip (Pr p) (Ph 0 i) = SI p i := by
  rw [Ph, ip_lc' (fun p h => (PO H p h).n) (Pr_gs H p h).n]; refine sumcc fun q hq => ?_
  --> q : ℕ;  hq : q < no  ⊢ ip (Pr p) (PP q) = SQ p q
  unfold Pr SQ; split_ifs with k
  --> k : p < np  ⊢ ip (PP p) (PP q) = PS p q
  · exact PS_eq H k (no_lt H hq)
  --> k : ¬p < np
  --> ⊢ ip (fun x => V1 x * PP (p - np) x) (PP q) = ∑ v ∈ range nv, vk (p - np) v * ov (va v + pa (p - np)) (pa q) ((vm (p - np) v 0 - pc q 0) ^ 2 + (vm (p - np) v 1 - pc q 1) ^ 2 + (vm (p - np) v 2 - pc q 2) ^ 2)
  have a : p-np < no := by omega
  rw [VP H a, ip_lc (fun v h => G_nice (vpos H a h) _) (PO H q hq).n]
  --> ⊢ ∑ i ∈ range nv, vk (p - np) i * ip (G (va i + pa (p - np)) (pt (vm (p - np) i))) (PP q) = …
  exact sumcc fun v h => ip_G (add_pos (vpos H a h) (H.hpa q (no_lt H hq))) _ _
lemma SF_eq (b i) : ip (FF b) (Ph 0 i) = SF b i := by
  rw [FF, ip_lc (fun p h => (Pr_gs H p h).n) (Ph_gs H ..).n]; simp only [SF, zsk]; /-> ⊢ ∑ i_1 ∈ range (np + no), fc b i_1 * ip (Pr i_1) (Ph 0 i) = ∑ x ∈ range (np + no), fc b x * SI x i -/ exact sumcc fun p h => SI_eq H h i
lemma fwin {b} (h : b < ns+n0) (f : ℕ → ℝ) : ∑ p ∈ range (np+no), fc b p * f p = ∑ p ∈ range (f1 b), fc b (p+f0 b) * f (p+f0 b) :=
  sum_win (H.hfw b h).1 _ fun p hp => ((H.hfw b h).2 p hp).imp id fun h => by simp [h]
lemma CF_eq {b q} (h : b < ns+n0) (k : q < np+no) : Co (FF b) (Pr q) = CF q b := by
  rw [FF, Co_lc (Pr_gs H) (Pr_gs H q k), sumcc fun p h => CP_eq H h k]; /-> ⊢ ∑ i ∈ range (np + no), fc b i * CP i q = CF q b -/ exact fwin H h _
lemma CC_eq {b c} (h : b < ns+n0) (k : c < ns+n0) : Co (FF b) (FF c) = CC b c := by
  refine (Co_lc' (Pr_gs H) (FF_gs H b)).trans ?_; rw [sumcc fun q k => CF_eq H h k]; /-> ⊢ ∑ i ∈ range (np + no), fc c i * CF i b = CC b c -/ exact fwin H k _
lemma FF0 {b} (h : b < n0) : FF b = Ph 0 b := by
  ext x; simp only [FF, LC, fc, if_pos h, ite_mul, zero_mul]; rw [sum_lt (by omega)]; /-> x : Space  ⊢ ∑ i ∈ range no, orb 0 b i * Pr i x = Ph 0 b x -/ exact sumcc fun p h => by rw [Pr, if_pos (no_lt H h)]
lemma FF1 {b} (k : b < ns) (h : n0 ≤ b) : FF b = FD b := by
  ext x; simp only [FF, LC, fc, if_pos k, if_neg (not_lt.2 h), ite_mul, zero_mul]; rw [sum_lt (by omega)]; /-> x : Space  ⊢ ∑ i ∈ range np, fd b i * Pr i x = FD b x -/ exact sumcc fun p h => by rw [Pr, if_pos h]
lemma FF2 (b) : FF (ns+b) = fun x => V1 x * Ph 0 b x := by
  have : ¬ns+b < n0 := by have := H.hsz; omega
  ext x; rw [FF, LC, sum_sp np no 0 (fun p => V1 x * (orb 0 b p * PP p x)) (fun p h => by simp [fc, this, h]) (fun p h => by simp [fc, this, Pr]; /-> x : Space;  p : ℕ;  h : p < no  ⊢ orb 0 b p * (V1 x * PP p x) = V1 x * (orb 0 b p * PP p x) -/ ring)]
  --> x : Space  ⊢ ∑ i ∈ range np, 0 i + ∑ i ∈ range no, V1 x * (orb 0 b i * PP i x) = V1 x * Ph 0 b x
  simp [Ph, LC, mul_sum]
lemma cover {r} (S : Sm r) : 0 ≤ ip V1 (fun x => r x * r x) + par 1 * ip r r + tau*eps * DD r r + ∑ c ∈ range nc, (gg c * ip (PP (no+c)) r)^2 := by
  have l {c} (h : c < nc) : no+c < np := by have := H.hsz; omega
  have g (c) (h : c < nc) := (PP_gs H (l h)).n
  --> g : ∀ c < nc, Nice (PP (no + c))
  have R := S.n.mul S.n
  --> R : Nice fun x => r x * r x
  have a := ((S.hi).cmul 0).le ((((Nice.lc (c := kw) g).hi R).add ((V1_gs H).n.hi R)).add ((S.n.hi S.n).cmul (par 1))) (.of_forall fun x => by
    --> x : Space
    --> ⊢ 0 * gsq r x ≤ LC nc kw (fun i => PP (no + i)) x * (r x * r x) + V1 x * (r x * r x) + par 1 * (r x * r x)
    linarith [mul_nonneg (cover0 H x) (mul_self_nonneg (r x))])
  --> a : 0 * DD r r ≤ ((ip (LC nc kw fun i => PP (no + i)) fun x => r x * r x) + ip V1 fun x => r x * r x) + par 1 * ip r r
  have b := ((Nice.lc g).hi S.gn).le (S.hi.cmul (tau*eps)) (.of_forall fun x => mul_le_mul_of_nonneg_right (cover1 H x) (gsq_nn r x))
  --> b : ip (LC nc (fun c => kw c * (π ^ 2 / (16 * pa (no + c)))) fun i => PP (no + i)) (gsq r) ≤ tau * eps * DD r r
  rw [ip_lc g R] at a; rw [ip_lc g S.gn] at b
  --> a : 0 * DD r r ≤ ((∑ i ∈ range nc, kw i * ip (PP (no + i)) fun x => r x * r x) + ip V1 fun x => r x * r x) + par 1 * ip r r
  --> b : ∑ i ∈ range nc, kw i * (π ^ 2 / (16 * pa (no + i))) * ip (PP (no + i)) (gsq r) ≤ tau * eps * DD r r
  have c := suml (n := nc) (f := fun c => kw c * ip (PP (no+c)) fun x => r x * r x) (g := fun c => kw c * (π^2/(16*pa (no+c))) * ip (PP (no+c)) (gsq r) + (gg c * ip (PP (no+c)) r)^2) fun c h => by
    --> c : ℕ;  h : c < nc
    --> ⊢ (kw c * ip (PP (no + c)) fun x => r x * r x) ≤ kw c * (π ^ 2 / (16 * pa (no + c))) * ip (PP (no + c)) (gsq r) + (gg c * ip (PP (no + c)) r) ^ 2
    have k := H.hpar.2.2.2 c h
    --> k : 0 ≤ kw c
    refine (mul_le_mul_of_nonneg_left (poincare S (H.hpa _ (l h)) _) k).trans (le_of_eq ?_)
    --> ⊢ kw c * (π ^ 2 / (16 * pa (no + c)) * ip (G (pa (no + c)) (pt (pc (no + c)))) (gsq r) + ip (G (pa (no + c)) (pt (pc (no + c)))) r ^ 2 / mass (pa (no + c))) = …
    rw [gg, if_pos h, mul_pow, pm, show ms = mass from rfl, sq_sqrt (div_nonneg k (mass_pos (H.hpa _ (l h))).le), PP]; /-> ⊢ … = kw c * (π ^ 2 / (16 * pa (no + c))) * ip (G (pa (no + c)) (pt (pc (no + c)))) (gsq r) + kw c / mass (pa (no + c)) * ip (G (pa (no + c)) (pt (pc (no + c)))) r ^ 2 -/ ring
  --> c : (∑ i ∈ range nc, kw i * ip (PP (no + i)) fun x => r x * r x) ≤ ∑ i ∈ range nc, (kw i * (π ^ 2 / (16 * pa (no + i))) * ip (PP (no + i)) (gsq r) + (gg i * ip (PP (no + i)) r) ^ 2)
  rw [sum_add_distrib] at c; /-> c : … ≤ ∑ x ∈ range nc, kw x * (π ^ 2 / (16 * pa (no + x))) * ip (PP (no + x)) (gsq r) + ∑ x ∈ range nc, (gg x * ip (PP (no + x)) r) ^ 2 -/ linarith
omit H in
lemma HH_sum {n} (h : n < nc) (f : ℕ → ℝ) : ∑ b ∈ range (ns+n0), HH n b * f b = -(∑ l ∈ range nP, Zd n l * ∑ b ∈ range (ns+n0), Pd l b * f b) - ∑ b ∈ range n0, HX n b * f b := by
  have e (b) : HH n b = H0 b n - if b < n0 then HX n b else 0 := rfl
  simp only [e, sub_mul, sum_sub_distrib, ite_mul, zero_mul, sum_lt (Nat.le_add_left n0 ns)]
  --> ⊢ ∑ x ∈ range (ns + n0), H0 x n * f x - ∑ i ∈ range n0, HX n i * f i = …
  simp only [H0, if_pos h, zero_sub, neg_mul, sum_neg_distrib, sum_mul, mul_sum, mul_assoc]; /-> ⊢ -∑ x ∈ range (ns + n0), ∑ x_1 ∈ range nP, Zd n x_1 * (Pd x_1 x * f x) - ∑ i ∈ range n0, HX n i * f i = -∑ x ∈ range nP, ∑ i ∈ range (ns + n0), Zd n x * (Pd x i * f i) - ∑ b ∈ range n0, HX n b * f b -/ rw [sum_comm]
lemma hbig' : psd (nc+nN) fun n m => (if n = m then 1 else 0) - ∑ l ∈ range nP, Zd n l * Zd m l - (gg n * gg m * CP (no+n) (no+m) + ∑ b ∈ range (ns+n0), HH n b * HY m b)/fac := by
  have e (n b) : HZ n b = HY n b := by
    unfold HZ; split_ifs with h
    --> h : n < nc
    --> ⊢ 2 * gg n * CF (no + n) b + (-∑ l ∈ range nP, Zd n l * PC b l - ∑ c ∈ range n0, HX n c * CC b c) = HY n b
    · rw [HY, HH_sum h]; /-> ⊢ … = 2 * gg n * CF (no + n) b + (-∑ l ∈ range nP, Zd n l * ∑ b_1 ∈ range (ns + n0), Pd l b_1 * CC b b_1 - ∑ b_1 ∈ range n0, HX n b_1 * CC b b_1) -/ rfl
    --> h : ¬n < nc  ⊢ HY n b = HY n b
    · rfl
  refine psd_cg H.hbig fun n _ m _ => ?_
  --> n : ℕ;  x✝¹ : n < nc + nN;  m : ℕ;  x✝ : m < nc + nN
  --> ⊢ … = if n < nc then (if n = m then 1 else 0) + ∑ l ∈ range nP, Zd n l * PZ m l + (∑ b ∈ range n0, HX n b * HZ m b - gg n * gg m * CP (no + n) (no + m)) / fac else (if n = m then 1 else 0) - ∑ l ∈ range nP, Zd n l * Zd m l - (gg n * gg m * CP (no + n) (no + m) + ∑ b ∈ range (ns + n0), HH n b * HZ m b) / fac
  by_cases h : n < nc
  --> h : n < nc
  · rw [if_pos h, HH_sum h]; simp only [PZ, e, mul_sub, sum_sub_distrib, ← mul_div_assoc, ← sum_div]; /-> ⊢ … - (gg n * gg m * CP (no + n) (no + m) + (-∑ l ∈ range nP, Zd n l * ∑ b ∈ range (ns + n0), Pd l b * HY m b - ∑ b ∈ range n0, HX n b * HY m b)) / fac = (if n = m then 1 else 0) + ((∑ i ∈ range nP, Zd n i * ∑ x ∈ range (ns + n0), Pd i x * HY m x) / fac - ∑ x ∈ range nP, Zd n x * Zd m x) + (∑ b ∈ range n0, HX n b * HY m b - gg n * gg m * CP (no + n) (no + m)) / fac -/ ring
  --> h : ¬n < nc
  · rw [if_neg h]; /-> ⊢ (if n = m then 1 else 0) - ∑ l ∈ range nP, Zd n l * Zd m l - (gg n * gg m * CP (no + n) (no + m) + ∑ b ∈ range (ns + n0), HH n b * HY m b) / fac = (if n = m then 1 else 0) - ∑ l ∈ range nP, Zd n l * Zd m l - (gg n * gg m * CP (no + n) (no + m) + ∑ b ∈ range (ns + n0), HH n b * HZ m b) / fac -/ simp only [e]
def ER (n : ℕ) (x : Space) := gg n * Pr (no+n) x + LC (ns+n0) (HH n) FF x
lemma big1 {w} (hw : Sm w) (v p : ℕ → ℝ) (e : ∀ i < nc+nN, ip (ER i) w = v i - ∑ l ∈ range nP, Zd i l * p l) :
    ∑ i ∈ range (nc+nN), v i^2 ≤ tau*(1-eps) * DD w w + ∑ l ∈ range nP, p l^2 := by
  have l {c} (h : c < nc+nN) : no+c < np+no := by have := H.hsz; omega
  have g {c} (h : c < nc+nN) := Pr_gs H _ (l h)
  --> g : ∀ {c : ℕ}, c < nc + nN → GS (Pr (no + c))
  have F (b) (_ : b < ns+n0) := FF_gs H b
  --> F : ∀ b < ns + n0, GS (FF b)
  have L (n) : GS (LC (ns+n0) (HH n) FF) := .lc F
  have E (n) (h : n < nc+nN) : GS (ER n) := ((g h).cmul _).add (L n)
  refine big0 ER E (mul_pos H.hpar.1 (sub_pos.2 H.hpar.2.2.1)) Zd (fun n m => gg n * gg m * CP (no+n) (no+m) + ∑ b ∈ range (ns+n0), HH n b * HY m b) (fun i hi j hj => ?_) (hbig' H) hw v p e
  --> i : ℕ;  hi : i < nc + nN;  j : ℕ;  hj : j < nc + nN
  --> ⊢ gg i * gg j * CP (no + i) (no + j) + ∑ b ∈ range (ns + n0), HH i b * HY j b + (gg j * gg i * CP (no + j) (no + i) + ∑ b ∈ range (ns + n0), HH j b * HY i b) = 2 * Co (ER i) (ER j)
  have a (n) {m} (h : m < nc+nN) : ∑ b ∈ range (ns+n0), HH n b * HY m b = 2 * gg m * Co (LC (ns+n0) (HH n) FF) (Pr (no+m)) + Co (LC (ns+n0) (HH n) FF) (LC (ns+n0) (HH m) FF) := by
    rw [Co_lc F (g h), Co_lc F (L m), mul_sum, ← sum_add_distrib]; refine sumc fun b hb => ?_
    --> b : ℕ;  hb : b < ns + n0
    --> ⊢ HH n b * HY m b = 2 * gg m * (HH n b * Co (FF b) (Pr (no + m))) + HH n b * Co (FF b) (LC (ns + n0) (HH m) FF)
    rw [CF_eq H hb (l h), Co_lc' F (F b hb), sumcc fun c h => CC_eq H hb h, HY]; /-> ⊢ HH n b * (2 * gg m * CF (no + m) b + ∑ c ∈ range (ns + n0), HH m c * CC b c) = 2 * gg m * (HH n b * CF (no + m) b) + HH n b * ∑ i ∈ range (ns + n0), HH m i * CC b i -/ ring
  have b {n f} (h : n < nc+nN) (k : GS f) : Co f (ER n) = gg n * Co (Pr (no+n)) f + Co (LC (ns+n0) (HH n) FF) f := by
    rw [Co_comm, ← Co_cmul]; /-> ⊢ Co (ER n) f = Co (fun x => gg n * Pr (no + n) x) f + Co (LC (ns + n0) (HH n) FF) f -/ exact Co_add ((g h).cmul _) (L n) k
  rw [a i hj, a j hi, ← CP_eq H (l hi) (l hj), ← CP_eq H (l hj) (l hi), b hj (E i hi), b hi (g hj), b hi (L j),
    Co_comm (Pr (no+j)), Co_comm (LC _ (HH j) _), Co_comm (LC _ (HH j) _)]; ring
lemma onebody {χ} (S : Sm χ) : 0 ≤ tau * DD χ χ + ip V1 (fun x => χ x * χ x) + (KF_0 χ + KF_1 χ + KF_2 χ) + (kap_0+kap_1+kap_2+par 1) * ip χ χ
    + ∑ i ∈ range n0, la i * (ip (Ph 0 i) χ * ip (Ph 0 i) χ) := by
  obtain ⟨s,hs⟩ : ∃ s : ℕ → ℝ, ∀ b, ip (FF b) χ = s b := ⟨_, fun _ => rfl⟩
  have y (i) (h : i < n0) : ip (Ph 0 i) χ = s i := by rw [← hs, FF0 H h]
  have P (i) (_ : i < n0) := Ph_gs H 0 i
  --> P : ∀ i < n0, GS (Ph 0 i)
  obtain ⟨u,hu⟩ : ∃ u, u = LC n0 s (Ph 0) := ⟨_,rfl⟩
  have U : Sm u := hu ▸ (GS.lc P).sm
  have iu {f} (h : Nice f) : ip f u = ∑ i ∈ range n0, s i * ip f (Ph 0 i) := by rw [hu, ip_lc' (fun i h => (P i h).n) h]
  have pu (i) (h : i < n0) : ip (Ph 0 i) u = s i := by rw [iu (P i h).n, sumcc fun j k => Ph_on H two_pos h k]; /-> ⊢ (∑ i_1 ∈ range n0, s i_1 * if i = i_1 then 1 else 0) = s i -/ simp [h]
  have e1 : 1-eps ≠ 0 := (sub_pos.2 H.hpar.2.2.1).ne'
  have lin {f} (h : Nice f) (t : ℝ) : ip f (fun x => χ x + t * u x) = ip f χ + t * ip f u := by
    simp only [ip_comm f, ip_add S.n (U.n.cmul t) h, ip_cmul]
  have A := cover H (S.add (U.cmul (-1)))
  --> A : 0 ≤ (((ip V1 fun x => (χ x + -1 * u x) * (χ x + -1 * u x)) + par 1 * ip (fun x => χ x + -1 * u x) fun x => χ x + -1 * u x) + tau * eps * DD (fun x => χ x + -1 * u x) fun x => χ x + -1 * u x) + ∑ c ∈ range nc, (gg c * ip (PP (no + c)) fun x => χ x + -1 * u x) ^ 2
  have B := big1 H (S.add (U.cmul (eps/(1-eps)))) (fun n => gg n * ip (PP (no+n)) (fun x => χ x + -1 * u x) + ∑ b ∈ range (ns+n0), (if n < nc then 0 else Nd (n-nc) b) * s b)
    (fun l => ∑ b ∈ range (ns+n0), Pd l b * s b) fun n hn => by
      --> n : ℕ;  hn : n < nc + nN
      --> ⊢ (ip (ER n) fun x => χ x + eps / (1 - eps) * u x) = (gg n * ip (PP (no + n)) fun x => χ x + -1 * u x) + ∑ b ∈ range (ns + n0), (if n < nc then 0 else Nd (n - nc) b) * s b - ∑ l ∈ range nP, Zd n l * ∑ b ∈ range (ns + n0), Pd l b * s b
      have l : no+n < np := by have := H.hsz; omega
      have q : Pr (no+n) = PP (no+n) := if_pos l
      have g := (PP_gs H l).n
      --> g : Nice (PP (no + n))
      have W := S.n.add (U.n.cmul (eps/(1-eps)))
      --> W : Nice fun x => χ x + eps / (1 - eps) * u x
      unfold ER; rw [q, ip_add (g.cmul _) (.lc fun b _ => (FF_gs H b).n) W, ip_cmul, ip_lc (fun b _ => (FF_gs H b).n) W]
      --> ⊢ ((gg n * ip (PP (no + n)) …) + ∑ i ∈ range (ns + n0), HH n i * ip (FF i) fun x => χ x + eps / (1 - eps) * u x) = …
      have a : ∑ b ∈ range (ns+n0), H0 b n * s b = ∑ b ∈ range (ns+n0), (if n < nc then 0 else Nd (n-nc) b) * s b - ∑ l ∈ range nP, Zd n l * ∑ b ∈ range (ns+n0), Pd l b * s b := by
        simp only [H0, sub_mul, sum_sub_distrib, sum_mul, mul_sum, mul_assoc]; /-> ⊢ ∑ x ∈ range (ns + n0), (if n < nc then 0 else Nd (n - nc) x) * s x - ∑ x ∈ range (ns + n0), ∑ x_1 ∈ range nP, Zd n x_1 * (Pd x_1 x * s x) = … - ∑ x ∈ range nP, ∑ i ∈ range (ns + n0), Zd n x * (Pd x i * s i) -/ rw [sum_comm]
      have b : ∑ i ∈ range n0, (gg n * SI (no+n) i + eps * ∑ c ∈ range (ns+n0), H0 c n * SF c i) * ip (FF i) (fun x => χ x + eps/(1-eps) * u x) =
          (1+eps/(1-eps)) * (gg n * ip (PP (no+n)) u + eps * ∑ c ∈ range (ns+n0), H0 c n * ip (FF c) u) := by
        simp only [iu g, iu (FF_gs H _).n, SF_eq H, mul_sum]; rw [sum_comm, ← sum_add_distrib, mul_sum]; refine sumc fun i h => ?_
        --> i : ℕ;  h : i < n0
        --> ⊢ ((gg n * SI (no + n) i + ∑ i_1 ∈ range (ns + n0), eps * (H0 i_1 n * SF i_1 i)) * …) = (1 + eps / (1 - eps)) * (gg n * (s i * ip (PP (no + n)) (Ph 0 i)) + ∑ x ∈ range (ns + n0), eps * (H0 x n * (s i * SF x i)))
        rw [FF0 H h, lin (P i h).n, y i h, pu i h, ← q, SI_eq H (by omega)]; simp only [mul_left_comm _ (s i), ← mul_sum]; /-> ⊢ (gg n * SI (no + n) i + eps * ∑ i_1 ∈ range (ns + n0), H0 i_1 n * SF i_1 i) * (s i + eps / (1 - eps) * s i) = (1 + eps / (1 - eps)) * (s i * (gg n * SI (no + n) i) + s i * (eps * ∑ i_1 ∈ range (ns + n0), H0 i_1 n * SF i_1 i)) -/ ring
      rw [add_sub_assoc, ← a]; simp only [HH, sub_mul, sum_sub_distrib, ite_mul, zero_mul]; rw [sum_lt (by omega), b]
      --> ⊢ … + ((∑ x ∈ range (ns + n0), H0 x n * ip (FF x) …) - (1 + eps / (1 - eps)) * (gg n * ip (PP (no + n)) u + eps * ∑ c ∈ range (ns + n0), H0 c n * ip (FF c) u)) = … + ∑ b ∈ range (ns + n0), H0 b n * s b
      simp only [lin g, lin (FF_gs H _).n, hs, mul_add (H0 _ _), sum_add_distrib, mul_left_comm (H0 _ _), ← mul_sum]; field_simp; /-> ⊢ gg n * (ip (PP (no + n)) χ * (1 - eps) + eps * ip (PP (no + n)) u) + ((1 - eps) * ∑ x ∈ range (ns + n0), H0 x n * s x + eps * ∑ x ∈ range (ns + n0), H0 x n * ip (FF x) u - (1 - eps + eps) * (gg n * ip (PP (no + n)) u + eps * ∑ x ∈ range (ns + n0), H0 x n * ip (FF x) u)) = (1 - eps) * (gg n * (ip (PP (no + n)) χ + -ip (PP (no + n)) u) + ∑ x ∈ range (ns + n0), H0 x n * s x) -/ ring
  --> B : ∑ i ∈ range (nc + nN), ((gg i * ip (PP (no + i)) fun x => χ x + -1 * u x) + ∑ b ∈ range (ns + n0), (if i < nc then 0 else Nd (i - nc) b) * s b) ^ 2 ≤ (tau * (1 - eps) * DD (fun x => χ x + eps / (1 - eps) * u x) fun x => χ x + eps / (1 - eps) * u x) + ∑ l ∈ range nP, (∑ b ∈ range (ns + n0), Pd l b * s b) ^ 2
  rw [sum_sp nc nN (fun c => (gg c * ip (PP (no+c)) fun x => χ x + -1 * u x)^2) (fun l => (∑ b ∈ range (ns+n0), Nd l b * s b)^2) (fun c h => by simp [h]) (fun c h => by simp [gg]), DD_sq S U] at B
  --> B : ∑ i ∈ range nc, … ^ 2 + ∑ i ∈ range nN, (∑ b ∈ range (ns + n0), Nd i b * s b) ^ 2 ≤ tau * (1 - eps) * (DD χ χ + 2 * (eps / (1 - eps)) * DD χ u + (eps / (1 - eps)) ^ 2 * DD u u) + …
  have V := (V1_gs H).n
  --> V : Nice V1
  have v : ip V1 (fun x => (χ x + -1*u x)*(χ x + -1*u x)) = ip V1 (fun x => χ x * χ x) + -2 * ip (fun x => V1 x * u x) χ + ip (fun x => V1 x * u x) u :=
    ((((V.hi (S.n.mul S.n)).add (((V.mul U.n).hi S.n).cmul _)).add ((V.mul U.n).hi U.n)).cg (fun _ => by ring) rfl).2
  have vu {f} (h : Nice f) : ip (fun x => V1 x * u x) f = ∑ i ∈ range n0, s i * ip (FF (ns+i)) f := by
    rw [← ip_lc (fun _ _ => (FF_gs H _).n) h]; /-> ⊢ ip (fun x => V1 x * u x) f = ip (LC n0 s fun x => FF (ns + x)) f -/ simp only [ip, hu, LC, FF2 H, mul_sum, mul_left_comm]
  have uu : ip χ u = ∑ i ∈ range n0, s i * s i ∧ ip u u = ∑ i ∈ range n0, s i * s i := by
    rw [iu S.n, iu U.n]; simp only [ip_comm _ (Ph _ _)]; /-> ⊢ ∑ x ∈ range n0, s x * ip (Ph 0 x) χ = ∑ i ∈ range n0, s i * s i ∧ ∑ x ∈ range n0, s x * ip (Ph 0 x) u = ∑ i ∈ range n0, s i * s i -/ exact ⟨sumcc y, sumcc pu⟩
  rw [DD_sq S U, ip_sq S.n U.n, v, uu.1, uu.2] at A
  --> A : 0 ≤ (ip V1 fun x => χ x * χ x) + -2 * ip (fun x => V1 x * u x) χ + ip (fun x => V1 x * u x) u + par 1 * (ip χ χ + 2 * -1 * ∑ i ∈ range n0, s i * s i + (-1) ^ 2 * ∑ i ∈ range n0, s i * s i) + tau * eps * (DD χ χ + 2 * -1 * DD χ u + (-1) ^ 2 * DD u u) + …
  have C := H.hsm s
  simp only [mul_sub, sub_mul, mul_add, add_mul, sum_sub_distrib, sum_add_distrib, QF_sq] at C
  have M : ∑ i ∈ range (ns+n0), ∑ j ∈ range (ns+n0), s i * MS i j * s j = (QF ns MK_0 s + QF ns MK_1 s + QF ns MK_2 s) +
      (-tau*eps/(1-eps) * DD u u - ip (fun x => V1 x * u x) u + 2 * ip (fun x => V1 x * u x) χ + par 1 * ∑ i ∈ range n0, s i * s i + ∑ i ∈ range n0, la i * (ip (Ph 0 i) χ * ip (Ph 0 i) χ)) := by
    simp only [MS, mul_add (s _), add_mul, sum_add_distrib]; refine congrArg₂ _ ?_ ?_
    --> ⊢ ∑ x ∈ range (ns + n0), ∑ x_1 ∈ range (ns + n0), (s x * if x < ns then if x_1 < ns then MK_0 x x_1 + MK_1 x x_1 + MK_2 x x_1 else 0 else 0) * s x_1 = …
    · simp only [mul_ite, ite_mul, mul_zero, zero_mul, sum_ite_irrel, sum_const_zero, sum_lt (Nat.le_add_right ns n0), QF, mul_add, add_mul, sum_add_distrib]
    --> ⊢ ∑ x ∈ range (ns + n0), ∑ x_1 ∈ range (ns + n0), (s x * if x < n0 then ((if x_1 < n0 then -tau * eps / (1 - eps) * KK 0 x x_1 - SF (ns + x) x_1 else 0) + if x_1 = ns + x then 2 else 0) + if x_1 = x then par 1 + la x else 0 else 0) * s x_1 = … + …
    simp only [mul_ite, ite_mul, mul_zero, zero_mul, sum_ite_irrel, sum_const_zero, sum_lt (Nat.le_add_left n0 ns)]
    --> ⊢ ∑ i ∈ range n0, ∑ x ∈ range (ns + n0), s i * (((if x < n0 then -tau * eps / (1 - eps) * KK 0 i x - SF (ns + i) x else 0) + if x = ns + i then 2 else 0) + if x = i then par 1 + la i else 0) * s x = …
    have d {f} (h : Sm f) : DD u f = ∑ i ∈ range n0, s i * DD f (Ph 0 i) := by rw [hu, DD_lc (fun i h => (P i h).sm) h]; /-> ⊢ ∑ i ∈ range n0, s i * DD (Ph 0 i) f = ∑ i ∈ range n0, s i * DD f (Ph 0 i) -/ simp only [DD_comm]
    rw [d U, vu U.n, vu S.n]; simp only [mul_sum, ← sum_sub_distrib, ← sum_add_distrib]; refine sumc fun i h => ?_
    --> i : ℕ;  h : i < n0
    --> ⊢ … = -tau * eps / (1 - eps) * (s i * DD u (Ph 0 i)) - s i * ip (FF (ns + i)) u + 2 * (s i * ip (FF (ns + i)) χ) + par 1 * (s i * s i) + …
    rw [d (P i h).sm, iu (FF_gs H _).n, y i h, hs]
    --> ⊢ … = -tau * eps / (1 - eps) * (s i * ∑ i_1 ∈ range n0, s i_1 * DD (Ph 0 i) (Ph 0 i_1)) - s i * ∑ i_1 ∈ range n0, s i_1 * ip (FF (ns + i)) (Ph 0 i_1) + 2 * (s i * s (ns + i)) + par 1 * (s i * s i) + la i * (s i * s i)
    simp only [KK_eq H, SF_eq H, mul_assoc, ← mul_sum]
    --> ⊢ s i * ∑ i_1 ∈ range (ns + n0), (((if i_1 < n0 then -tau * eps / (1 - eps) * KK 0 i i_1 - SF (ns + i) i_1 else 0) + if i_1 = ns + i then 2 else 0) + if i_1 = i then par 1 + la i else 0) * s i_1 = -tau * eps / (1 - eps) * (s i * ∑ x ∈ range n0, s x * KK 0 i x) - s i * ∑ x ∈ range n0, s x * SF (ns + i) x + 2 * (s i * s (ns + i)) + par 1 * (s i * s i) + la i * (s i * s i)
    simp only [add_mul, sub_mul, ite_mul, zero_mul, sum_add_distrib, sum_lt (Nat.le_add_left n0 ns), sum_sub_distrib, sum_ite_eq', mem_range, show ns+i < ns+n0 by omega, show i < ns+n0 by omega, if_true, mul_assoc, ← mul_sum,
      show ∀ j, s j * KK 0 i j = KK 0 i j * s j from fun _ => mul_comm .., show ∀ j, s j * SF (ns+i) j = SF (ns+i) j * s j from fun _ => mul_comm ..]
    --> ⊢ s i * (-tau * eps / (1 - eps) * ∑ i_1 ∈ range n0, KK 0 i i_1 * s i_1 - ∑ x ∈ range n0, SF (ns + i) x * s x + 2 * s (ns + i) + (par 1 * s i + la i * s i)) = -tau * eps / (1 - eps) * (s i * ∑ x ∈ range n0, KK 0 i x * s x) - s i * ∑ x ∈ range n0, SF (ns + i) x * s x + 2 * (s i * s (ns + i)) + par 1 * (s i * s i) + la i * (s i * s i)
    ring
  have f (b) (h : b < ns) (k : n0 ≤ b) : s b = ip (FD b) χ := by rw [← hs, FF1 H h k]
  have z : tau*(1-eps) * (DD χ χ + 2*(eps/(1-eps))*DD χ u + (eps/(1-eps))^2*DD u u) = tau*(1-eps)*DD χ χ + 2*tau*eps*DD χ u - tau*eps*DD u u - -tau*eps/(1-eps)*DD u u := by field_simp; /-> ⊢ tau * ((1 - eps) * ((1 - eps) * DD χ χ + eps * 2 * DD χ u) + eps ^ 2 * DD u u) = tau * ((1 - eps) * ((1 - eps) * DD χ χ + eps * 2 * DD χ u - eps * DD u u) - -(eps * DD u u)) -/ ring
  linarith [form_0 H S.n s f, form_1 H S.n s f, form_2 H S.n s f]
lemma lower {ψ} (S : St ψ) : low ≤ ∫ x, (kinetic (fun _ => 1) ψ x + (Vee x + ∑ i, Vn (x i) + enn) * ψ x^2) := by
  let Ve (x : Space) := ∑ B ∈ range 6, ∑ e ∈ range ne, vt B e * G (ea e) (RB B) x
  have Vc : Continuous Ve := by simp only [Ve]; /-> ⊢ Continuous fun x => ∑ B ∈ range 6, ∑ e ∈ range ne, vt B e * G (ea e) (RB B) x -/ fun_prop
  have I1 (i) : Integrable fun x : XX => Vn (x i) * ψ x^2 := by
    simp only [Vn, sum_mul, mul_assoc]; /-> ⊢ Integrable (fun x => ∑ x_1 ∈ range 6, -ZZ x_1 * (1 / ‖x i - RB x_1‖ * ψ x ^ 2)) volume -/ exact integrable_finset_sum _ fun B _ => (S.en i _).const_mul _
  obtain ⟨v,v1,v2⟩ := Low.pot (ψ := ψ) (V := fun x => Ve x + Vn x) fun i => by
    --> i : Fin 28  ⊢ Integrable (fun x => (Ve (x i) + Vn (x i)) * ψ x ^ 2) volume
    simp only [add_mul]; refine Integrable.fun_add ?_ (I1 i); simp only [sq]
    --> ⊢ Integrable (fun x => Ve (x i) * (ψ x * ψ x)) volume
    exact Continuous.integrable_of_hasCompactSupport (by have := S.c.continuous; fun_prop) S.s.mul_left.mul_left
  --> v : ℝ;  v1 : HI (fun x => (∑ i, (Ve (x i) + Vn (x i))) * ψ x ^ 2) v
  --> v2 : Low ψ (fun χ => ∫ (y : Space), (Ve y + Vn y) * χ y ^ 2) v
  obtain ⟨k,k1,k2⟩ := S.kin
  --> k : ℝ;  k1 : HI (kinetic (fun x => 1) ψ) k;  k2 : Low ψ (fun χ => 1 / 2 * DD χ χ) k
  obtain ⟨q,q1,q2⟩ := ((dom_0 H).add (dom_1 H)).add (dom_2 H) ψ S
  --> q : ℝ
  --> q1 : HI (fun x => (fun x => ∑ k ∈ range nk_0, (∑ i, Ft_0 k (x i) - WI Th_0 (Nf_0 k) Nm_0) ^ 2 / 2 + ∑ k ∈ range nk_1, (∑ i, Ft_1 k (x i) - WI Th_1 (Nf_1 k) Nm_1) ^ 2 / 2 + ∑ k ∈ range nk_2, (∑ i, Ft_2 k (x i) - WI Th_2 (Nf_2 k) Nm_2) ^ 2 / 2) x * ψ x ^ 2) q
  --> q2 : Low ψ (fun f => KF_0 f + KF_1 f + KF_2 f) q
  have A := S.fin ((k2.add v2).add q2) n0 (kap_0+kap_1+kap_2+par 1 + ∑ B ∈ range 6, ga B) la (Ph 0)
    (fun i h => ⟨(Ph_gs H ..).n, by simp [Ph_on H two_pos h h], H.hla i h⟩) fun χ s c => by
      --> χ : Space → ℝ;  s : Sm χ;  c : HasCompactSupport χ
      --> ⊢ 0 ≤ (1 / 2 * DD χ χ + ∫ (y : Space), (Ve y + Vn y) * χ y ^ 2) + (KF_0 χ + KF_1 χ + KF_2 χ) + (kap_0 + kap_1 + kap_2 + par 1 + ∑ B ∈ range 6, ga B) * ip χ χ + ∑ i ∈ range n0, la i * (ip (Ph 0 i) χ * ip (Ph 0 i) χ)
      choose h h1 h2 using fun B => hardy s c (RB B)
      --> h : ℕ → ℝ;  h1 : ∀ (B : ℕ), HI (fun x => (d2 x (RB B))⁻¹ * (χ x * χ x)) (h B)
      --> h2 : ∀ (B : ℕ), h B ≤ 4 * DD χ χ
      have N := s.n.hi s.n; have cc := s.n.1
      --> N : HI (fun x => χ x * χ x) (ip χ χ);  cc : Continuous χ
      have I : Integrable fun x => (Ve x + Vn x) * χ x^2 := by
        simp only [add_mul, sq, Vn, sum_mul, mul_assoc]
        --> ⊢ Integrable (fun x => Ve x * (χ x * χ x) + ∑ x_1 ∈ range 6, -ZZ x_1 * (1 / ‖x - RB x_1‖ * (χ x * χ x))) volume
        refine Integrable.fun_add (Continuous.integrable_of_hasCompactSupport (by fun_prop) c.mul_left.mul_left) (integrable_finset_sum _ fun B _ => .const_mul ?_ _)
        --> B : ℕ;  x✝ : B ∈ range 6  ⊢ Integrable (fun x => 1 / ‖x - RB B‖ * (χ x * χ x)) volume
        refine ((h1 B).add N).1.mono' (Measurable.aestronglyMeasurable (by fun_prop)) (.of_forall fun x => ?_)
        --> x : Space  ⊢ ‖1 / ‖x - RB B‖ * (χ x * χ x)‖ ≤ (d2 x (RB B))⁻¹ * (χ x * χ x) + χ x * χ x
        rw [← sq, norm_of_nonneg (by positivity), ← add_one_mul, d2_eq, ← inv_pow, one_div]; gcongr; /-> ⊢ ‖x - RB B‖⁻¹ ≤ ‖x - RB B‖⁻¹ ^ 2 + 1 -/ linarith [sq_nonneg (‖x-RB B‖⁻¹-1/2)]
      have a := (((V1_gs H).n.hi (s.n.mul s.n))).le (((HI.of I).add (HI.lc 6 hb fun B _ => h1 B)).add (N.cmul (∑ B ∈ range 6, ga B))) (by
        --> ⊢ ∀ᵐ (x : Space), V1 x * (χ x * χ x) ≤ (Ve x + Vn x) * χ x ^ 2 + ∑ i ∈ range 6, hb i * ((d2 x (RB i))⁻¹ * (χ x * χ x)) + (∑ B ∈ range 6, ga B) * (χ x * χ x)
        filter_upwards [ae_all_iff.2 fun B => ae_nz (RB B)] with x hx
        --> x : Space;  hx : ∀ (i : ℕ), 0 < ‖x - RB i‖
        simp only [← mul_assoc, ← sum_mul, Ve]
        --> ⊢ V1 x * χ x * χ x ≤ (∑ B ∈ range 6, ∑ e ∈ range ne, vt B e * G (ea e) (RB B) x + Vn x) * χ x ^ 2 + (∑ i ∈ range 6, hb i * (d2 x (RB i))⁻¹) * χ x * χ x + (∑ B ∈ range 6, ga B) * χ x * χ x
        have := mul_le_mul_of_nonneg_right (nuc_le H hx) (sq_nonneg (χ x)); unfold Vn; /-> this : (V1 x - ∑ B ∈ range 6, hb B * (d2 x (RB B))⁻¹ - ∑ B ∈ range 6, ga B) * χ x ^ 2 ≤ (∑ B ∈ range 6, ∑ e ∈ range ne, vt B e * G (ea e) (RB B) x + ∑ B ∈ range 6, -ZZ B * (1 / ‖x - RB B‖)) * χ x ^ 2  ⊢ V1 x * χ x * χ x ≤ (… + ∑ B ∈ range 6, -ZZ B * (1 / ‖x - RB B‖)) * χ x ^ 2 + … + (∑ B ∈ range 6, ga B) * χ x * χ x -/ linarith)
      --> a : (ip V1 fun x => χ x * χ x) ≤ (∫ (x : Space), (Ve x + Vn x) * χ x ^ 2) + ∑ i ∈ range 6, hb i * h i + (∑ B ∈ range 6, ga B) * ip χ χ
      have b := suml (n := 6) fun B h => mul_le_mul_of_nonneg_left (h2 B) (H.hrad B (by omega)).1
      --> b : ∑ i ∈ range 6, hb i * h i ≤ ∑ i ∈ range 6, hb i * (4 * DD χ χ)
      rw [← sum_mul] at b
      --> b : ∑ i ∈ range 6, hb i * h i ≤ (∑ i ∈ range 6, hb i) * (4 * DD χ χ)
      have o := onebody H s; rw [tau] at o; /-> o : 0 ≤ ((0.5 - 4 * ∑ B ∈ range 6, hb B) * DD χ χ + ip V1 fun x => χ x * χ x) + (KF_0 χ + KF_1 χ + KF_2 χ) + (kap_0 + kap_1 + kap_2 + par 1) * ip χ χ + ∑ i ∈ range n0, la i * (ip (Ph 0 i) χ * ip (Ph 0 i) χ) -/ linarith
  --> A : 0 ≤ k + v + q + 28 * (kap_0 + kap_1 + kap_2 + par 1 + ∑ B ∈ range 6, ga B) + ∑ i ∈ range n0, la i * 2
  have T := k1.add (((HI.of S.ee).add (HI.sum univ fun i _ => .of (I1 i))).add (S.hi.cmul enn))
  --> T : HI (fun x => kinetic (fun x => 1) ψ x + (Vee x * ψ x ^ 2 + ∑ i, Vn (x i) * ψ x ^ 2 + enn * ψ x ^ 2)) (k + (((∫ (x : XX), Vee x * ψ x ^ 2) + ∑ i, ∫ (x : XX), Vn (x i) * ψ x ^ 2) + enn * 1))
  simp only [← sum_mul, ← add_mul] at T
  --> T : HI (fun x => kinetic (fun x => 1) ψ x + (Vee x + ∑ i, Vn (x i) + enn) * ψ x ^ 2) …
  have B := (((k1.add v1).add q1).add (S.hi.cmul (enn - ((∑ j ∈ range 20, (NN_0 j + NN_1 j + NN_2 j))/2 + 28*(cst_0+cst_1+cst_2) + 378*ga 6)))).le (.of T.1) (by
    have ne' (i j : Fin 28) : ∀ᵐ x : XX, j < i → 0 < ‖x i - x j‖ := by
      by_cases h : j < i; swap; /-> h : ¬j < i -/ simp [h]
      --> h : j < i
      have := Measure.addHaar_submodule (volume : Measure XX) (LinearMap.ker ((LinearMap.proj i : XX →ₗ[ℝ] Space) - LinearMap.proj j)) fun e => by
        --> e : (LinearMap.proj i - LinearMap.proj j).ker = ⊤  ⊢ False
        have := Submodule.eq_top_iff'.1 e (Pi.single i (EuclideanSpace.single 0 1)); /-> this : Pi.single i (EuclideanSpace.single 0 1) ∈ (LinearMap.proj i - LinearMap.proj j).ker -/ simp [h.ne] at this
      --> this : volume ↑(LinearMap.proj i - LinearMap.proj j).ker = 0
      filter_upwards [measure_eq_zero_iff_ae_notMem.1 this] with x hx _; /-> x : XX;  hx : x ∉ ↑(LinearMap.proj i - LinearMap.proj j).ker -/ simpa using hx
    filter_upwards [ae_all_iff.2 fun i => ae_all_iff.2 (ne' i)] with x hx
    --> x : Fin 28 → Space;  hx : ∀ (i i_1 : Fin 28), i_1 < i → 0 < ‖x i - x i_1‖
    --> ⊢ kinetic (fun x => 1) ψ x + (∑ i, (Ve (x i) + Vn (x i))) * ψ x ^ 2 + (∑ k ∈ range nk_0, (∑ i, Ft_0 k (x i) - WI Th_0 (Nf_0 k) Nm_0) ^ 2 / 2 + ∑ k ∈ range nk_1, (∑ i, Ft_1 k (x i) - WI Th_1 (Nf_1 k) Nm_1) ^ 2 / 2 + ∑ k ∈ range nk_2, (∑ i, Ft_2 k (x i) - WI Th_2 (Nf_2 k) Nm_2) ^ 2 / 2) * ψ x ^ 2 + (enn - ((∑ j ∈ range 20, (NN_0 j + NN_1 j + NN_2 j)) / 2 + 28 * (cst_0 + cst_1 + cst_2) + 378 * ga 6)) * ψ x ^ 2 ≤ …
    have e : ∑ i, ∑ j ∈ Iio i, (WI Th_0 (GZ (x i)) (GZ (x j)) + WI Th_1 (GZ (x i)) (GZ (x j)) + WI Th_2 (GZ (x i)) (GZ (x j))) ≤ ∑ i, ∑ j ∈ Iio i, (1/‖x i - x j‖ + ga 6) :=
      sum_le_sum fun i _ => sum_le_sum fun j h => ee_le H (hx i j (mem_Iio.1 h))
    have c : ∑ i : Fin 28, ∑ j ∈ Iio i, ga 6 = 378*ga 6 := by rw [sum_Iio _ fun _ _ => rfl]; simp; /-> ⊢ (28 * (28 * ga 6) - 28 * ga 6) / 2 = 378 * ga 6 -/ ring
    have o := add_le_add (add_le_add (ons_0 H x) (ons_1 H x)) (ons_2 H x)
    simp only [sum_add_distrib, c] at e
    --> e : ∑ x_1, ∑ x_2 < x_1, WI Th_0 (GZ (x x_1)) (GZ (x x_2)) + ∑ x_1, ∑ x_2 < x_1, WI Th_1 (GZ (x x_1)) (GZ (x x_2)) + ∑ x_1, ∑ x_2 < x_1, WI Th_2 (GZ (x x_1)) (GZ (x x_2)) ≤ ∑ x_1, ∑ x_2 < x_1, 1 / ‖x x_1 - x x_2‖ + 378 * ga 6
    simp only [sum_sub_distrib, sum_const, card_univ, Fintype.card_fin, nsmul_eq_mul, Nat.cast_ofNat] at o
    rw [add_assoc, add_assoc, ← add_mul, ← add_mul]; refine add_le_add le_rfl (mul_le_mul_of_nonneg_right ?_ (sq_nonneg _))
    --> ⊢ ∑ i, (Ve (x i) + Vn (x i)) + (… + … + …) ≤ Vee x + ∑ i, Vn (x i) + enn
    simp only [Ve, vt, add_mul, sum_add_distrib, Vee]; linarith)
  --> B : k + v + q + (enn - ((∑ j ∈ range 20, (NN_0 j + NN_1 j + NN_2 j)) / 2 + 28 * (cst_0 + cst_1 + cst_2) + 378 * ga 6)) * 1 ≤ ∫ (x : Fin 28 → Space), kinetic (fun x => 1) ψ x + (Vee x + ∑ i, Vn (x i) + enn) * ψ x ^ 2
  rw [low]; /-> ⊢ enn - ((∑ j ∈ range 20, (NN_0 j + NN_1 j + NN_2 j)) / 2 + 28 * (cst_0 + cst_1 + cst_2 + ∑ B ∈ range 6, ga B) + 378 * ga 6) - 28 * (kap_0 + kap_1 + kap_2 + par 1) - ∑ i ∈ range n0, la i * 2 ≤ … -/ linarith
end
end
section
open MeasureTheory Real Finset Filter Topology Numerics
lemma nuc_eq : nuclei = [2,1,0,3,4,5].map fun B => (ZZ B, RB B) := by
  simp only [nuclei, List.map, List.cons.injEq, Prod.mk.injEq, and_true]
  --> ⊢ (3 = ZZ 2 ∧ !₂[63e-3, 0.604, -5.491] = RB 2) ∧ (7 = ZZ 1 ∧ !₂[-88e-3, 1.358, 2.47] = RB 1) ∧ (14 = ZZ 0 ∧ !₂[-16e-3, -1.121, 0.586] = RB 0) ∧ (1 = ZZ 3 ∧ !₂[0.306, 3.141, 1.833] = RB 3) ∧ (1 = ZZ 4 ∧ !₂[0.81, 63e-3, -2.306] = RB 4) ∧ 1 = ZZ 5 ∧ !₂[-0.466, 1.164, -8.556] = RB 5
  refine ⟨?_,?_,?_,?_,?_,?_⟩ <;> refine ⟨by simp [ZZ], ?_⟩ <;> ext k <;> fin_cases k <;> simp [RB, pt, R]
lemma en_eq (ψ) : (molecule 28 14 nuclei).energy ψ = ∫ x, (kinetic (fun _ => 1) ψ x + (Vee x + ∑ i, Vn (x i) + enn) * ψ x^2) := by
  have a : nuclearRepulsion nuclei = enn := by
    have r (B C) : ZZ B * ZZ C / ‖RB B - RB C‖ = rr B C := by rw [← sqrt_sq (norm_nonneg _), ← d2_eq]; /-> ⊢ ZZ B * ZZ C / √(d2 (RB B) (RB C)) = rr B C -/ rfl
    simp only [nuc_eq, List.map, nuclearRepulsion, List.sum_cons, List.sum_nil, r, enn]; /-> ⊢ rr 2 1 + (rr 2 0 + (rr 2 3 + (rr 2 4 + (rr 2 5 + 0)))) + (rr 1 0 + (rr 1 3 + (rr 1 4 + (rr 1 5 + 0))) + (rr 0 3 + (rr 0 4 + (rr 0 5 + 0)) + (rr 3 4 + (rr 3 5 + 0) + (rr 4 5 + 0 + (0 + 0))))) = rr 2 1 + rr 2 0 + rr 2 3 + rr 2 4 + rr 2 5 + rr 1 0 + rr 1 3 + rr 1 4 + rr 1 5 + rr 0 3 + rr 0 4 + rr 0 5 + rr 3 4 + rr 3 5 + rr 4 5 -/ ring
  have b (x : XX) : coulomb nuclei x = Vee x + ∑ i, Vn (x i) := by
    rw [coulomb, Vee, ← sum_add_distrib]; refine sum_congr rfl fun i _ => ?_
    --> i : Fin 28;  x✝ : i ∈ univ
    --> ⊢ ∑ j < i, 1 / ‖x i - x j‖ - (List.map (fun n => n.1 / ‖x i - n.2‖) nuclei).sum = ∑ j < i, 1 / ‖x i - x j‖ + Vn (x i)
    simp only [nuc_eq, List.map, List.sum_cons, List.sum_nil, Vn, sum_range_succ, sum_range_zero]; /-> ⊢ ∑ j < i, 1 / ‖x i - x j‖ - (ZZ 2 / ‖x i - RB 2‖ + (ZZ 1 / ‖x i - RB 1‖ + (ZZ 0 / ‖x i - RB 0‖ + (ZZ 3 / ‖x i - RB 3‖ + (ZZ 4 / ‖x i - RB 4‖ + (ZZ 5 / ‖x i - RB 5‖ + 0)))))) = ∑ j < i, 1 / ‖x i - x j‖ + (0 + -ZZ 0 * (1 / ‖x i - RB 0‖) + -ZZ 1 * (1 / ‖x i - RB 1‖) + -ZZ 2 * (1 / ‖x i - RB 2‖) + -ZZ 3 * (1 / ‖x i - RB 3‖) + -ZZ 4 * (1 / ‖x i - RB 4‖) + -ZZ 5 * (1 / ‖x i - RB 5‖)) -/ ring
  simp only [Particles.energy, molecule, a, b]
lemma both (H : Facts) : low ≤ quantity ∧ quantity ≤ upp := by
  have L : low ∈ lowerBounds ((molecule 28 14 nuclei).energy '' {ψ | (molecule 28 14 nuclei).IsState ψ}) := by
    rintro _ ⟨ψ,⟨a,b,c,d⟩,rfl⟩; rw [en_eq]; /-> ψ : (Fin 28 → Space) → ℝ;  a : ContDiff ℝ (↑⊤) ψ;  b : HasCompactSupport ψ;  c : (molecule 28 14 nuclei).Allowed ψ;  d : ∫ (x : Fin 28 → Space), ψ x ^ 2 = 1  ⊢ low ≤ ∫ (x : Fin 28 → Space), kinetic (fun x => 1) ψ x + (Vee x + ∑ i, Vn (x i) + enn) * ψ x ^ 2 -/ exact lower H ⟨a,b,c,d⟩
  refine ⟨le_csInf ?_ L, upper H _ fun φ S => csInf_le ⟨_,L⟩ ⟨φ,⟨S.c,S.s,S.p,S.n⟩,en_eq φ⟩⟩
  --> ⊢ ((molecule 28 14 nuclei).energy '' {ψ | (molecule 28 14 nuclei).IsState ψ}).Nonempty
  by_contra h
  --> h : ¬((molecule 28 14 nuclei).energy '' {ψ | (molecule 28 14 nuclei).IsState ψ}).Nonempty  ⊢ False
  linarith [upper H (upp+1) fun φ S => (h ⟨_,φ,⟨S.c,S.s,S.p,S.n⟩,rfl⟩).elim]
end
theorem main : Facts → Claim (-367.7958) ∧ ¬Claim (-352.5257) := fun H =>
  ⟨H.hlow.trans (both H).1, not_le.2 ((both H).2.trans_lt H.hupp)⟩
```
